# Energy of H₅⁴⁺ in a planar arrangement: bounds proved in Lean

## Problem

I want rigorous lower and upper bounds on the ground-state energy of H₅⁴⁺ in a planar arrangement, in hartree. It has one electron. The Hamiltonian is the nonrelativistic Coulomb one, with fixed point nuclei, and the energy includes their repulsion. The Lean file below gives their positions in bohr.

## Result

The exact value is between 1.378956995747724777608 and 1.378956995747724807248. The bounds differ by 2.1e-17 of the upper one.

## The claim in Lean 4

```lean
import Mathlib

open MeasureTheory

abbrev Space := EuclideanSpace ℝ (Fin 3)

/-- `N` quantum particles: their masses, their potential energy, and a condition on their wave function. -/
structure Particles (N : ℕ) where
  mass : Fin N → ℝ
  potential : (Fin N → Space) → ℝ
  Allowed : ((Fin N → Space) → ℝ) → Prop

def Particles.IsState {N : ℕ} (S : Particles N) (ψ : (Fin N → Space) → ℝ) : Prop :=
  ContDiff ℝ (⊤ : ℕ∞) ψ ∧ HasCompactSupport ψ ∧ S.Allowed ψ ∧ ∫ x, ψ x ^ 2 = 1

noncomputable def kinetic {N : ℕ} (mass : Fin N → ℝ) (ψ : (Fin N → Space) → ℝ)
    (x : Fin N → Space) : ℝ :=
  ∑ i, ∑ k, fderiv ℝ ψ x (Pi.single i (EuclideanSpace.single k 1)) ^ 2 / (2 * mass i)

noncomputable def Particles.energy {N : ℕ} (S : Particles N) (ψ : (Fin N → Space) → ℝ) : ℝ :=
  ∫ x, (kinetic S.mass ψ x + S.potential x * ψ x ^ 2)

noncomputable def Particles.groundEnergy {N : ℕ} (S : Particles N) : ℝ :=
  sInf (S.energy '' {ψ | S.IsState ψ})

/-- The Pauli principle for electrons, of which the first `up` have spin up and the rest spin down. -/
def Pauli {N : ℕ} (up : ℕ) (ψ : (Fin N → Space) → ℝ) : Prop :=
  ∀ i j : Fin N, i ≠ j → (i.val < up ↔ j.val < up) → ∀ x, ψ (x ∘ Equiv.swap i j) = -ψ x

/-- The Coulomb energy of electrons at `x`, among nuclei given as (charge, position). -/
noncomputable def coulomb {N : ℕ} (nuclei : List (ℝ × Space)) (x : Fin N → Space) : ℝ :=
  ∑ i, ((∑ j ∈ Finset.Iio i, 1 / ‖x i - x j‖) - (nuclei.map fun n => n.1 / ‖x i - n.2‖).sum)

/-- The Coulomb repulsion of the nuclei, with each pair counted once. -/
noncomputable def nuclearRepulsion : List (ℝ × Space) → ℝ
  | [] => 0
  | n :: rest => (rest.map fun m => n.1 * m.1 / ‖n.2 - m.2‖).sum + nuclearRepulsion rest

/-- `N` electrons, `up` of them with spin up, among fixed nuclei. -/
noncomputable def molecule (N up : ℕ) (nuclei : List (ℝ × Space)) : Particles N where
  mass _ := 1
  potential x := coulomb nuclei x + nuclearRepulsion nuclei
  Allowed := Pauli up

/-- The same particles, with a further condition on their wave function. -/
def Particles.restrict {N : ℕ} (S : Particles N) (P : ((Fin N → Space) → ℝ) → Prop) : Particles N :=
  { S with Allowed := fun ψ => S.Allowed ψ ∧ P ψ }

/-- The same particles, with `V` added to their potential energy. -/
def Particles.perturb {N : ℕ} (S : Particles N) (V : (Fin N → Space) → ℝ) : Particles N :=
  { S with potential := fun x => S.potential x + V x }

/-- The energy levels, by the min-max principle. They are counted from 0, with multiplicity. -/
noncomputable def Particles.level {N : ℕ} (S : Particles N) (k : ℕ) : ℝ :=
  sInf {E | ∃ ψ : Fin (k + 1) → (Fin N → Space) → ℝ, ∀ c : Fin (k + 1) → ℝ, ∑ a, c a ^ 2 = 1 →
    S.IsState (∑ a, c a • ψ a) ∧ S.energy (∑ a, c a • ψ a) ≤ E}

noncomputable def mean {N : ℕ} (f ψ : (Fin N → Space) → ℝ) : ℝ :=
  ∫ x, f x * ψ x ^ 2

/-- The value of `A` in the ground state, or its least value if there are several: the lower limit of
`A ψ` as the energy of `ψ` tends to the lowest. -/
noncomputable def Particles.groundValue {N : ℕ} (S : Particles N) (A : ((Fin N → Space) → ℝ) → ℝ) : ℝ :=
  sSup {a | ∃ ε > 0, ∀ ψ, S.IsState ψ → S.energy ψ ≤ S.groundEnergy + ε → a ≤ A ψ}

noncomputable def nuclei : List (ℝ × Space) :=
  [(1, !₂[-1.626, 1.301, 0]), (1, !₂[-0.079, 0.182, 0]), (1, !₂[1.411, 1.968, 0]),
   (1, !₂[-0.813, -1.652, 0]), (1, !₂[1.107, -1.799, 0])]

noncomputable def quantity : ℝ :=
  (molecule 1 1 nuclei).groundEnergy

def Claim (bound : ℝ) : Prop :=
  bound ≤ quantity
```

## Numerical facts

These assertions were checked in ball arithmetic. The proof assumes them, as the proposition `Facts` about exact real numbers, with their definitions in the namespace `Numerics`. A body of `...` stands for an array in the certificate.

```python
# Left out here: 63 repetitive lines, which define qm_gauss_derivative, qm_gauss_coefficient, qm_boys_down, qm_hermite_coulomb, qm_expansion, qm_product, qm_overlap, qm_slopes, qm_triple.

def en0(i: Nat) -> Real: ...
def cnt(g: Nat) -> Nat: ...
def cen(g: Nat, s: Nat) -> Nat: ...
def alp(g: Nat, s: Nat) -> Real: ...
def pat(g: Nat, s: Nat, o: Nat) -> Nat: ...
def plen(p: Nat) -> Nat: ...
def pdeg(p: Nat) -> Nat: ...
def pbox(p: Nat, k: Nat) -> Nat: ...
def pex(p: Nat, t: Nat, k: Nat) -> Nat: ...
def off(f: Nat, s: Nat) -> Nat: ...
def dat(i: Nat, k: Nat) -> Real: ...
en = en0(0) + en0(1)
def XX(a: Nat, k: Nat) -> Real:
    return (real(-1.626) if a == 0 else real(-0.079) if a == 1 else real(1.411) if a == 2 else real(-0.813) if a == 3 else real(1.107)) if k == 0 else (real(1.301) if a == 0 else real(0.182) if a == 1 else real(1.968) if a == 2 else real(-1.652) if a == 3 else real(-1.799)) if k == 1 else real(0)
def raw(f: Nat, s: Nat, t: Nat) -> Real:
    return dat(off(f,s)+t,0) + dat(off(f,s)+t,1)
def coef(f: Nat, s: Nat, t: Nat) -> Real:
    return sum(raw(a,s,t) for a in range(5)) if f == 5 else raw(f,s,t)
@table(5,5,3,24,24)
def sh(b: Nat, c: Nat, k: Nat, l: Nat, i: Nat) -> Real:
    return (XX(c,k)-XX(b,k))**(l-i)*choose(l,i)
def sh2(a: Real, b: Nat, c: Nat, k: Nat, l: Nat, i: Nat) -> Real:
    return real(l)*(real(l)-1)*sh(b,c,k,l-2,i)-2*a*(2*real(l)+1)*sh(b,c,k,l,i)+4*a*a*sh(b,c,k,l+2,i)
def term(o: Nat, a: Real, b: Nat, c: Nat, l: Nat, m: Nat, n: Nat, i: Nat, j: Nat, k: Nat) -> Real:
    return sh(b,c,0,l,i)*sh(b,c,1,m,j)*sh(b,c,2,n,k) if o == 0 else en*(sh(b,c,0,l,i)*sh(b,c,1,m,j)*sh(b,c,2,n,k))+(-0.5)*(sh2(a,b,c,0,l,i)*sh(b,c,1,m,j)*sh(b,c,2,n,k)+sh(b,c,0,l,i)*sh2(a,b,c,1,m,j)*sh(b,c,2,n,k)+sh(b,c,0,l,i)*sh(b,c,1,m,j)*sh2(a,b,c,2,n,k))
def den(f: Nat, o: Nat, c: Nat, s: Nat, i: Nat, j: Nat, k: Nat) -> Real:
    p = pat(f-5,s,2)
    return sum(coef(f,s,t)*term(o,alp(f-5,s),cen(f-5,s),c,pex(p,t,0),pex(p,t,1),pex(p,t,2),i,j,k) for t in range(plen(p)))
@table(44,44)
def ch(i: Nat, n: Nat) -> Real:
    return choose(i,n)
@table(44,44)
def cc(i: Nat, n: Nat) -> Real:
    return 0 if i < n or 2*n < i else 1 if n == 0 else cc(i-1,n-1)+real(i-1)*cc(i-2,n-1)
def BB(w: Nat, c: Nat, f: Nat, o: Nat, g: Nat, q: Nat) -> Real:
    @table(cnt(f-5), 400 if f < 6 else 80)
    def D1(s: Nat, t: Nat) -> Real:
        p = pat(f-5,s,o)
        return den(f,o,c,s,pex(p,t,0),pex(p,t,1),pex(p,t,2)) if t < plen(p) else 0
    @table(cnt(g-5), 400 if g < 6 else 80)
    def D2(s: Nat, t: Nat) -> Real:
        p = pat(g-5,s,q)
        return den(g,q,c,s,pex(p,t,0),pex(p,t,1),pex(p,t,2)) if t < plen(p) else 0
    def pair(s: Nat, r: Nat) -> Real:
        p1 = pat(f-5,s,o)
        p2 = pat(g-5,r,q)
        N = pdeg(p1)+pdeg(p2)+(2 if w == 2 else 0)
        a = alp(f-5,s)
        b = alp(g-5,r)
        h = 1/(2*(a+b))
        @table(3)
        def P(k: Nat) -> Real:
            return (a*(XX(cen(f-5,s),k)-XX(c,k))+b*(XX(cen(g-5,r),k)-XX(c,k)))/(a+b)
        T = (a+b)*(P(0)**2+P(1)**2+P(2)**2)
        @table(4,N+1)
        def PW(k: Nat, i: Nat) -> Real:
            return h**i if k == 3 else P(k)**i
        @table(3,N+1,N+1)
        def C(k: Nat, i: Nat, n: Nat) -> Real:
            return 0 if i < n or 2*n < i else cc(i,n)*PW(k,2*n-i)*PW(3,i-n)
        @table(3 if w == 0 else 0,N+1)
        def C0(k: Nat, i: Nat) -> Real:
            return sum(C(k,i,n) for n in range(i+1))
        Z = 0 if w == 0 else N+1
        Y = min(Z,pbox(p1,2)+pbox(p2,2)-3)
        top = 0 if w == 0 else boys(N,T)
        ex = exp(-T)
        @table(Z)
        def F0(n: Nat) -> Real:
            return (-2*(a+b))**n*qm_boys_down(n,N-n,T,ex,top)
        @table(Z)
        def F(n: Nat) -> Real:
            return sum(ch(n,m)*(PW(3,m)*F0(m)) for m in range(n+1))
        @table(Y,Z)
        def M1(k: Nat, n: Nat) -> Real:
            return sum(C(2,k,m)*F(n+m) for m in range(k+1)) if k+n <= N else 0
        @table(Y,Z,Z)
        def M2(k: Nat, j: Nat, n: Nat) -> Real:
            return sum(C(1,j,m)*M1(k,n+m) for m in range(j+1)) if k+j+n <= N else 0
        @table(N+1,N+1,min(N+1,pbox(p1,2)+pbox(p2,2)-(3 if w == 2 else 5)))
        def M3(i: Nat, j: Nat, k: Nat) -> Real:
            return (C0(0,i)*(C0(1,j)*C0(2,k)) if w == 0 else sum(C(0,i,m)*M2(k,j,m) for m in range(i+1))) if i+j+k <= N else 0
        @table(N-1 if w == 2 else 0,N-1,min(N-1,pbox(p1,2)+pbox(p2,2)-5))
        def M4(i: Nat, j: Nat, k: Nat) -> Real:
            return M3(i+2,j,k)+M3(i,j+2,k)+M3(i,j,k+2)
        return exp(-(a*b/(a+b))*sum((XX(cen(f-5,s),k)-XX(cen(g-5,r),k))**2 for k in range(3)))*(sqrt(pi/(a+b))**3 if w == 0 else 2*pi/(a+b))*sum(D1(s,t)*(sum(D2(r,u)*M4(pex(p1,t,0)+pex(p2,u,0),pex(p1,t,1)+pex(p2,u,1),pex(p1,t,2)+pex(p2,u,2)) for u in range(plen(p2))) if w == 2 else sum(D2(r,u)*M3(pex(p1,t,0)+pex(p2,u,0),pex(p1,t,1)+pex(p2,u,1),pex(p1,t,2)+pex(p2,u,2)) for u in range(plen(p2)))) for t in range(plen(p1)))
    return sum(2*sum(pair(s,r) for r in range(s))+pair(s,s) for s in range(cnt(f-5))) if f == g and o == q else sum(sum(pair(s,r) for r in range(cnt(g-5))) for s in range(cnt(f-5)))
assert all(0 < alp(f-5,s) for f in range(156) for s in range(cnt(f-5)))
assert all(pex(pat(f-5,s,o),t,0)+pex(pat(f-5,s,o),t,1)+pex(pat(f-5,s,o),t,2) <= pdeg(pat(f-5,s,o)) and all(pex(pat(f-5,s,o),t,k)+(2 if o == 2 else 0) < pbox(pat(f-5,s,2),k) for k in range(3)) for f in range(156) for s in range(cnt(f-5)) for o in range(3) for t in range(plen(pat(f-5,s,o))))
assert all(not (5 < f or (o == 0 and f == 5) or (o == 1 and f == c)) or all(sum(real(1) if pex(pat(f-5,s,o),t,0) == i and pex(pat(f-5,s,o),t,1) == j and pex(pat(f-5,s,o),t,2) == k else real(0) for t in range(plen(pat(f-5,s,o)))) == 1 or den(f,o,c,s,i,j,k) == 0 for s in range(cnt(f-5)) for i in range(pbox(pat(f-5,s,2),0)) for j in range(pbox(pat(f-5,s,2),1)) for k in range(pbox(pat(f-5,s,2),2))) for f in range(156) for o in range(2) for c in range(5))

def lam(i: Nat) -> Real: ...
def dv(i: Nat) -> Real: ...
def zv(i: Nat) -> Real: ...
th = en0(2)
tau = 1/(sqrt(2*en)*5)
def err(c: Nat, u: Nat, v: Nat, l: Real) -> Real:
    return BB(1,c,u,0,u,0)-2*l*BB(0,c,u,0,v,1)+l**2*BB(2,c,v,1,v,1)
@table(150,150)
def G0(i: Nat, j: Nat) -> Real:
    return BB(0,0,6+j,0,6+i,1) if j <= i else 0
def GG(i: Nat, j: Nat) -> Real:
    return G0(i,j) if j <= i else G0(j,i)
def wv(i: Nat) -> Real:
    return 1.002*(lam(i)-tau)**2/dv(i)
cg = 0.998*th-5*tau
assert 0 < en and 0 < th and th < 1 and 0 < cg and all(0 < dv(i) and 0 < wv(i) for i in range(150))
assert all(psd(30, lambda i,j: BB(1,c,6+(30*c+i),0,6+(30*c+j),0)-tau*GG(30*c+i,30*c+j)-(dv(30*c+i) if i == j else 0)) for c in range(5))
assert all(show(sum(501*err(c,6+(30*c+i),6+(30*c+i),lam(30*c+i))/dv(30*c+i) for i in range(30))) <= 0.002 for c in range(5))
assert psd(150, lambda i,j: (cg/wv(i) if i == j else 0)-GG(i,j)+zv(i)*zv(j))
ppv = show(BB(0,0,5,0,0,1)+BB(0,1,5,0,1,1)+BB(0,2,5,0,2,1)+BB(0,3,5,0,3,1)+BB(0,4,5,0,4,1))
wwv = sum(BB(1,c,5,0,5,0) for c in range(5))
epv = show(wwv-2*ppv+sum(BB(2,c,c,1,c,1) for c in range(5)))
nnv = show(BB(0,0,5,0,5,0))
rep = sum(sum(1/sqrt(sum((XX(a,k)-XX(b,k))**2 for k in range(3))) for b in range(a)) for a in range(5))
assert epv*(th/(1-th)) <= show(ppv-wwv) and th*ppv < wwv

assert 1.378956995747724777608 <= rep-en and ppv-wwv+(rep-en)*nnv < 1.378956995747724807248*nnv
```

## Proof

Comments that start with `-->` or `/->` are Lean's own output: what is new in the first goal and its hypotheses before the next tactic, apart from very long entries. In them, … is a subterm that hasn't changed since that goal or hypothesis was last shown.

```lean
-- Left out here: 1104 repetitive declarations (Config, unit, unitOf, …, Facts).
section
noncomputable section
namespace Z
open QM Finset Numerics
def ww (h X : ℝ) (i n : ℕ) : ℝ := if i<n ∨ 2*n< i then 0 else cc i n*X^(2*n-i)*h^(i-n)
lemma cc0 {i n} (h : i<n ∨ 2*n< i) : cc i n=0 := by rw [cc,if_pos h]
lemma ww_eq (h X i n) : ww h X i n=cc i n*X^(2*n-i)*h^(i-n) := by
  unfold ww; split_ifs with H
  --> H : i < n ∨ 2 * n < i  ⊢ 0 = cc i n * X ^ (2 * n - i) * h ^ (i - n)
  · simp [cc0 H]
  --> H : ¬(i < n ∨ 2 * n < i)
  --> ⊢ cc i n * X ^ (2 * n - i) * h ^ (i - n) = cc i n * X ^ (2 * n - i) * h ^ (i - n)
  · rfl
lemma ww_s (h X i n) : ww h X (i+1) (n+1)=X*ww h X i n+i*h*ww h X (i-1) n := by
  rcases i with _|i
  --> ⊢ ww h X (0 + 1) (n + 1) = X * ww h X 0 n + ↑0 * h * ww h X (0 - 1) n
  · cases n <;> simp [ww,cc]
  --> ⊢ ww h X (i + 1 + 1) (n + 1) = X * ww h X (i + 1) n + ↑(i + 1) * h * ww h X (i + 1 - 1) n
  simp only [ww_eq,Nat.add_sub_cancel]
  --> ⊢ cc (i + 1 + 1) (n + 1) * X ^ (2 * (n + 1) - (i + 1 + 1)) * h ^ (i + 1 + 1 - (n + 1)) = X * (cc (i + 1) n * X ^ (2 * n - (i + 1)) * h ^ (i + 1 - n)) + ↑(i + 1) * h * (cc i n * X ^ (2 * n - i) * h ^ (i - n))
  by_cases H : i+1+1<n+1 ∨ 2*(n+1)< i+1+1
  --> H : i + 1 + 1 < n + 1 ∨ 2 * (n + 1) < i + 1 + 1
  · simp (disch := omega) [cc0]
  --> H : ¬(i + 1 + 1 < n + 1 ∨ 2 * (n + 1) < i + 1 + 1)
  rw [cc,if_neg H,if_neg (by omega),add_mul,add_mul]
  --> ⊢ cc (i + 1 + 1 - 1) (n + 1 - 1) * X ^ (2 * (n + 1) - (i + 1 + 1)) * h ^ (i + 1 + 1 - (n + 1)) + ↑(i + 1 + 1 - 1) * cc (i + 1 + 1 - 2) (n + 1 - 1) * X ^ (2 * (n + 1) - (i + 1 + 1)) * h ^ (i + 1 + 1 - (n + 1)) = …
  simp only [Nat.add_sub_cancel,show i+1+1-2=i from rfl]
  --> ⊢ cc (i + 1) n * X ^ (2 * (n + 1) - (i + 1 + 1)) * h ^ (i + 1 + 1 - (n + 1)) + ↑(i + 1) * cc i n * X ^ (2 * (n + 1) - (i + 1 + 1)) * h ^ (i + 1 + 1 - (n + 1)) = …
  congr 1
  --> ⊢ cc (i + 1) n * X ^ (2 * (n + 1) - (i + 1 + 1)) * h ^ (i + 1 + 1 - (n + 1)) = X * (cc (i + 1) n * X ^ (2 * n - (i + 1)) * h ^ (i + 1 - n))
  · by_cases G : 2*n< i+1
    --> G : 2 * n < i + 1
    · simp [cc0 (Or.inr G)]
    --> G : ¬2 * n < i + 1
    rw [show 2*(n+1)-(i+1+1)=2*n-(i+1)+1 by omega,show i+1+1-(n+1)=i+1-n by omega];/-> ⊢ cc (i + 1) n * X ^ (2 * n - (i + 1) + 1) * h ^ (i + 1 - n) = … -/ ring
  --> ⊢ ↑(i + 1) * cc i n * X ^ (2 * (n + 1) - (i + 1 + 1)) * h ^ (i + 1 + 1 - (n + 1)) = ↑(i + 1) * h * (cc i n * X ^ (2 * n - i) * h ^ (i - n))
  · by_cases G : i<n
    --> G : i < n
    · simp [cc0 (Or.inl G)]
    --> G : ¬i < n
    rw [show 2*(n+1)-(i+1+1)=2*n-i by omega,show i+1+1-(n+1)=i-n+1 by omega];/-> ⊢ ↑(i + 1) * cc i n * X ^ (2 * n - i) * h ^ (i - n + 1) = … -/ ring
def LL (h X : ℝ) (i : ℕ) (g : ℕ → ℝ) := ∑ t∈range (i+1), qm_expansion i 0 t h X 0*g t
lemma LL_s (h X i g) : LL h X (i+1) g=LL h X i fun t => h*g (t+1)+X*g t+t*g (t-1) := by
  have key (e : ℕ → ℝ) (n) : ∑ t∈range (n+1),Gaussian.raise h X e t*g t=
      ∑ t∈range (n+1),e t*(h*g (t+1)+X*g t+t*g (t-1))-h*e n*g (n+1)+(n+1)*e (n+1)*g n := by
    induction n with
    --> ⊢ ∑ t ∈ range (0 + 1), Gaussian.raise h X e t * g t = ∑ t ∈ range (0 + 1), … - h * e 0 * g (0 + 1) + (↑0 + 1) * e (0 + 1) * g 0
    | zero => simp [Gaussian.raise];/-> ⊢ (X * e 0 + e 1) * g 0 = e 0 * (h * g 1 + X * g 0) - h * e 0 * g 1 + e 1 * g 0 -/ ring
    --> ih : ∑ t ∈ range (n + 1), Gaussian.raise h X e t * g t = ∑ t ∈ range (n + 1), e t * (h * g (t + 1) + X * g t + ↑t * g (t - 1)) - h * e n * g (n + 1) + (↑n + 1) * e (n + 1) * g n
    --> ⊢ ∑ t ∈ range (n + 1 + 1), Gaussian.raise h X e t * g t = ∑ t ∈ range (n + 1 + 1), … - h * e (n + 1) * g (n + 1 + 1) + (↑(n + 1) + 1) * e (n + 1 + 1) * g (n + 1)
    | succ n ih => rw [sum_range_succ,ih,sum_range_succ _ (n+1)];simp [Gaussian.raise];/-> ⊢ ∑ t ∈ range (n + 1), … - h * e n * g (n + 1) + (↑n + 1) * e (n + 1) * g n + (h * e n + X * e (n + 1) + (↑n + 1 + 1) * e (n + 1 + 1)) * g (n + 1) = ∑ t ∈ range (n + 1), e t * (h * g (t + 1) + X * g t + ↑t * g (t - 1)) + e (n + 1) * (h * g (n + 1 + 1) + X * g (n + 1) + (↑n + 1) * g n) - h * e (n + 1) * g (n + 1 + 1) + (↑n + 1 + 1) * e (n + 1 + 1) * g (n + 1) -/ ring
  simp only [LL,Gaussian.expansion_left]
  --> ⊢ ∑ x ∈ range (i + 1 + 1), Gaussian.raise h X (fun x => qm_expansion i 0 x h X 0) x * g x = ∑ x ∈ range (i + 1), qm_expansion i 0 x h X 0 * (h * g (x + 1) + X * g x + ↑x * g (x - 1))
  rw [key,sum_range_succ]
  --> ⊢ … + qm_expansion i 0 (i + 1) h X 0 * (h * g (i + 1 + 1) + X * g (i + 1) + ↑(i + 1) * g (i + 1 - 1)) - h * qm_expansion i 0 (i + 1) h X 0 * g (i + 1 + 1) + (↑(i + 1) + 1) * qm_expansion i 0 (i + 1 + 1) h X 0 * g (i + 1) = ∑ x ∈ range (i + 1), qm_expansion i 0 x h X 0 * (h * g (x + 1) + X * g x + ↑x * g (x - 1))
  simp (disch := omega) [Gaussian.expansion_eq_zero]
lemma LL_0 (h X g) : LL h X 0 g=g 0 := by simp [LL,qm_expansion]
lemma LL_a (h X i) (f g : ℕ → ℝ) : LL h X i (fun t => f t+g t)=LL h X i f+LL h X i g := by
  simp [LL,mul_add,sum_add_distrib]
lemma LL_m (h X i c) (f : ℕ → ℝ) : LL h X i (fun t => c*f t)=c*LL h X i f := by
  simp [LL,mul_sum,mul_left_comm]
lemma LL_d (h X i) (g : ℕ → ℝ) : LL h X i (fun t => t*g (t-1))=i*h*LL h X (i-1) g := by
  induction i generalizing g with
  --> ⊢ (LL h X 0 fun t => ↑t * g (t - 1)) = ↑0 * h * LL h X (0 - 1) g
  | zero => simp [LL_0]
  | succ i ih =>
    --> ih : ∀ (g : ℕ → ℝ), (LL h X i fun t => ↑t * g (t - 1)) = ↑i * h * LL h X (i - 1) g
    --> ⊢ (LL h X (i + 1) fun t => ↑t * g (t - 1)) = ↑(i + 1) * h * LL h X (i + 1 - 1) g
    have := ih fun t => h*g (t+1)+X*g t+t*g (t-1)
    --> this : (LL h X i fun t => ↑t * (h * g (t - 1 + 1) + X * g (t - 1) + ↑(t - 1) * g (t - 1 - 1))) = ↑i * h * LL h X (i - 1) fun t => h * g (t + 1) + X * g t + ↑t * g (t - 1)
    rw [←LL_s] at this
    --> this : … = ↑i * h * LL h X (i - 1 + 1) g
    trans h*LL h X i g+i*h*LL h X (i-1+1) g
    --> ⊢ (LL h X (i + 1) fun t => ↑t * g (t - 1)) = h * LL h X i g + ↑i * h * LL h X (i - 1 + 1) g
    · rw [←this,LL_s,←LL_m,←LL_a];congr 1;ext t;cases t <;> simp;/-> ⊢ h * ((↑n✝ + 1 + 1) * g (n✝ + 1)) + X * ((↑n✝ + 1) * g n✝) + (↑n✝ + 1) * (↑n✝ * g (n✝ - 1)) = h * g (n✝ + 1) + (↑n✝ + 1) * (h * g (n✝ + 1) + X * g n✝ + ↑n✝ * g (n✝ - 1)) -/ ring
    --> ⊢ h * LL h X i g + ↑i * h * LL h X (i - 1 + 1) g = ↑(i + 1) * h * LL h X (i + 1 - 1) g
    · cases i <;> simp;/-> ih : ∀ (g : ℕ → ℝ), (LL h X (n✝ + 1) fun t => ↑t * g (t - 1)) = ↑(n✝ + 1) * h * LL h X (n✝ + 1 - 1) g;  this : (LL h X (n✝ + 1) …) = ↑(n✝ + 1) * h * LL h X (n✝ + 1 - 1 + 1) g  ⊢ h * LL h X (n✝ + 1) g + (↑n✝ + 1) * h * LL h X (n✝ + 1) g = (↑n✝ + 1 + 1) * h * LL h X (n✝ + 1) g -/ ring
def SS (h : ℝ) (j : ℕ) (g : ℕ → ℝ) := ∑ m∈range (j+1),(j.choose m:ℝ)*(h^m*g m)
lemma SS_s (h j g) : SS h (j+1) g=SS h j fun n => g n+h*g (n+1) := by
  unfold SS
  --> ⊢ ∑ m ∈ range (j + 1 + 1), ↑((j + 1).choose m) * (h ^ m * g m) = ∑ m ∈ range (j + 1), ↑(j.choose m) * (h ^ m * (fun n => g n + h * g (n + 1)) m)
  rw [sum_choose_succ_mul (fun m _ => h^m*g m),←sum_add_distrib]
  --> ⊢ ∑ x ∈ range (j + 1), (↑(j.choose x) * (h ^ x * g x) + ↑(j.choose x) * (h ^ (x + 1) * g (x + 1))) = …
  exact sum_congr rfl fun _ _ => by ring
lemma stage (h X) (g : ℕ → ℕ → ℝ) (H : ∀ n t,g n (t+1)=X*g (n+1) t+t*g (n+1) (t-1)) (i j) :
    SS h j (fun n => LL h X i (g n))=∑ m∈range (i+1),ww h X i m*SS h (j+m) (g · 0) := by
  suffices ∀ N,i<N → SS h j (fun n => LL h X i (g n))=∑ m∈range N,ww h X i m*SS h (j+m) (g · 0) from this _ (by omega)
  --> ⊢ ∀ (N : ℕ), i < N → (SS h j fun n => LL h X i (g n)) = ∑ m ∈ range N, ww h X i m * SS h (j + m) fun x => g x 0
  intro N
  --> N : ℕ
  induction N generalizing i j with
  --> ⊢ i < 0 → (SS h j fun n => LL h X i (g n)) = ∑ m ∈ range 0, ww h X i m * SS h (j + m) fun x => g x 0
  | zero => simp
  | succ N ih =>
    --> ih : ∀ (i j : ℕ), i < N → (SS h j fun n => LL h X i (g n)) = ∑ m ∈ range N, ww h X i m * SS h (j + m) fun x => g x 0
    --> ⊢ i < N + 1 → (SS h j fun n => LL h X i (g n)) = ∑ m ∈ range (N + 1), ww h X i m * SS h (j + m) fun x => g x 0
    intro hi
    --> hi : i < N + 1
    rw [sum_range_succ']
    --> ⊢ (SS h j fun n => LL h X i (g n)) = (∑ k ∈ range N, ww h X i (k + 1) * SS h (j + (k + 1)) fun x => g x 0) + ww h X i 0 * SS h (j + 0) fun x => g x 0
    rcases i with _|i
    --> hi : 0 < N + 1
    --> ⊢ (SS h j fun n => LL h X 0 (g n)) = (∑ k ∈ range N, ww h X 0 (k + 1) * SS h (j + (k + 1)) fun x => g x 0) + ww h X 0 0 * SS h (j + 0) fun x => g x 0
    · simp [ww,cc,LL_0]
    --> hi : i + 1 < N + 1
    --> ⊢ (SS h j fun n => LL h X (i + 1) (g n)) = (∑ k ∈ range N, ww h X (i + 1) (k + 1) * SS h (j + (k + 1)) fun x => g x 0) + ww h X (i + 1) 0 * SS h (j + 0) fun x => g x 0
    trans X*SS h (j+1) (fun n => LL h X i (g n))+i*h*SS h (j+1) (fun n => LL h X (i-1) (g n))
    --> ⊢ … = (X * SS h (j + 1) fun n => LL h X i (g n)) + ↑i * h * SS h (j + 1) fun n => LL h X (i - 1) (g n)
    · simp only [SS_s,LL_s,H,LL_a,LL_m,LL_d]
      --> ⊢ (SS h j fun n => h * (X * LL h X i (g (n + 1)) + ↑i * h * LL h X (i - 1) (g (n + 1))) + X * LL h X i (g n) + ↑i * h * LL h X (i - 1) (g n)) = (X * SS h j fun n => LL h X i (g n) + h * LL h X i (g (n + 1))) + ↑i * h * SS h j fun n => LL h X (i - 1) (g n) + h * LL h X (i - 1) (g (n + 1))
      simp only [SS,mul_sum,←sum_add_distrib]
      --> ⊢ ∑ x ∈ range (j + 1), ↑(j.choose x) * (h ^ x * (h * (X * LL h X i (g (x + 1)) + ↑i * h * LL h X (i - 1) (g (x + 1))) + X * LL h X i (g x) + ↑i * h * LL h X (i - 1) (g x))) = ∑ x ∈ range (j + 1), (X * (↑(j.choose x) * (h ^ x * (LL h X i (g x) + h * LL h X i (g (x + 1))))) + ↑i * h * (↑(j.choose x) * (h ^ x * (LL h X (i - 1) (g x) + h * LL h X (i - 1) (g (x + 1))))))
      exact sum_congr rfl fun _ _ => by ring
    --> ⊢ ((X * SS h (j + 1) fun n => LL h X i (g n)) + ↑i * h * SS h (j + 1) fun n => LL h X (i - 1) (g n)) = …
    rw [ih _ _ (by omega),ih _ _ (by omega),show ww h X (i+1) 0=0 by simp [ww]]
    --> ⊢ ((X * ∑ m ∈ range N, ww h X i m * SS h (j + 1 + m) fun x => g x 0) + ↑i * h * ∑ m ∈ range N, ww h X (i - 1) m * SS h (j + 1 + m) fun x => g x 0) = … + 0 * SS h (j + 0) fun x => g x 0
    simp only [zero_mul,add_zero,ww_s,mul_sum,←sum_add_distrib]
    --> ⊢ ∑ x ∈ range N, (X * (ww h X i x * SS h (j + 1 + x) fun x => g x 0) + ↑i * h * (ww h X (i - 1) x * SS h (j + 1 + x) fun x => g x 0)) = ∑ x ∈ range N, (X * ww h X i x + ↑i * h * ww h X (i - 1) x) * SS h (j + (x + 1)) fun x => g x 0
    exact sum_congr rfl fun _ _ => by ring_nf
def seed (w : ℕ) (p : ℝ) (P : ℕ → ℝ) (j : ℕ) := if w=0 then 1 else
  SS (1/(2*p)) j fun n => (-2*p)^n*boys n (p*(P 0^2+P 1^2+P 2^2))
def mom (w : ℕ) (p : ℝ) (P : ℕ → ℝ) (i j k : ℕ) :=
  ∑ a∈range (i+1),ww (1/(2*p)) (P 0) i a*∑ b∈range (j+1),ww (1/(2*p)) (P 1) j b*∑ c∈range (k+1),ww (1/(2*p)) (P 2) k c*seed w p P (a+b+c)
lemma hs {p : ℝ} (hp : 0<p) (C A : Space) (i j k F) : hermiteSum 0 C ![i,j,k] p A 0 F=
    LL (1/(2*p)) ((A-C) 0) i fun t => LL (1/(2*p)) ((A-C) 1) j fun u => LL (1/(2*p)) ((A-C) 2) k fun v => F ![t,u,v] := by
  simp [hermiteSum,LL,qm_product,hp.ne']
lemma mom1 {p : ℝ} (hp : 0<p) (C A : Space) (P : ℕ → ℝ) (H : ∀ k,(A-C) k=P k) (i j k) :
    ∫ x,1/‖x-C‖*(gto 0 C ![i,j,k] x*gto p A 0 x)=2*Real.pi/p*mom 1 p P i j k := by
  have e : productCentre 0 C p A=A := by ext k;/-> k : Fin 3  ⊢ (productCentre 0 C p A).ofLp k = A.ofLp k -/ simp [productCentre,hp.ne']
  rw [gto_coulomb (by linarith),hs hp,e,zero_add];congr 1
  --> ⊢ (LL (1 / (2 * p)) ((A - C).ofLp 0) i fun t => LL (1 / (2 * p)) ((A - C).ofLp 1) j fun u => LL (1 / (2 * p)) ((A - C).ofLp 2) k fun v => hermiteCoulomb 0 p ![t, u, v] (A - C)) = mom 1 p P i j k
  trans SS (1/(2*p)) 0 fun n => LL (1/(2*p)) ((A-C) 0) i fun t => LL (1/(2*p)) ((A-C) 1) j fun u => LL (1/(2*p)) ((A-C) 2) k fun v => hermiteCoulomb n p ![t,u,v] (A-C)
  --> ⊢ … = SS (1 / (2 * p)) 0 fun n => LL (1 / (2 * p)) ((A - C).ofLp 0) i fun t => LL (1 / (2 * p)) ((A - C).ofLp 1) j fun u => LL (1 / (2 * p)) ((A - C).ofLp 2) k fun v => hermiteCoulomb n p ![t, u, v] (A - C)
  · simp [SS]
  --> ⊢ (SS (1 / (2 * p)) 0 fun n => LL (1 / (2 * p)) ((A - C).ofLp 0) i fun t => LL (1 / (2 * p)) ((A - C).ofLp 1) j fun u => LL (1 / (2 * p)) ((A - C).ofLp 2) k fun v => hermiteCoulomb n p ![t, u, v] (A - C)) = mom 1 p P i j k
  rw [stage _ _ _ (by intros;simp only [hermiteCoulomb_succ_x,LL_a,LL_m])]
  --> ⊢ (∑ m ∈ range (i + 1), ww (1 / (2 * p)) ((A - C).ofLp 0) i m * SS (1 / (2 * p)) (0 + m) fun x => LL (1 / (2 * p)) ((A - C).ofLp 1) j fun u => LL (1 / (2 * p)) ((A - C).ofLp 2) k fun v => hermiteCoulomb x p ![0, u, v] (A - C)) = mom 1 p P i j k
  refine sum_congr rfl fun a _ => congrArg₂ _ (by rw [H];rfl) ?_
  --> a : ℕ;  x✝ : a ∈ range (i + 1)
  --> ⊢ (SS (1 / (2 * p)) (0 + a) …) = ∑ b ∈ range (j + 1), ww (1 / (2 * p)) (P 1) j b * ∑ c ∈ range (k + 1), ww (1 / (2 * p)) (P 2) k c * seed 1 p P (a + b + c)
  rw [stage _ _ _ (by intros;/-> ⊢ (LL (1 / (2 * p)) ((A - C).ofLp 2) k fun v => hermiteCoulomb n✝ p ![0, t✝ + 1, v] (A - C)) = ((A - C).ofLp 1 * LL (1 / (2 * p)) ((A - C).ofLp 2) k fun v => hermiteCoulomb (n✝ + 1) p ![0, t✝, v] (A - C)) + ↑t✝ * LL (1 / (2 * p)) ((A - C).ofLp 2) k fun v => hermiteCoulomb (n✝ + 1) p ![0, t✝ - 1, v] (A - C) -/ simp only [hermiteCoulomb_succ_y,LL_a,LL_m])]
  --> ⊢ (∑ m ∈ range (j + 1), ww (1 / (2 * p)) ((A - C).ofLp 1) j m * SS (1 / (2 * p)) (0 + a + m) fun x => LL (1 / (2 * p)) ((A - C).ofLp 2) k fun v => hermiteCoulomb x p ![0, 0, v] (A - C)) = …
  refine sum_congr rfl fun b _ => congrArg₂ _ (by rw [H];rfl) ?_
  --> b : ℕ;  x✝ : b ∈ range (j + 1)  ⊢ (SS (1 / (2 * p)) (0 + a + b) …) = …
  rw [stage _ _ _ (by intros;/-> ⊢ hermiteCoulomb n✝ p ![0, 0, t✝ + 1] (A - C) = (A - C).ofLp 2 * hermiteCoulomb (n✝ + 1) p ![0, 0, t✝] (A - C) + ↑t✝ * hermiteCoulomb (n✝ + 1) p ![0, 0, t✝ - 1] (A - C) -/ simp only [hermiteCoulomb_succ_z,LL_a,LL_m])]
  --> ⊢ (∑ m ∈ range (k + 1), ww (1 / (2 * p)) ((A - C).ofLp 2) k m * SS (1 / (2 * p)) (0 + a + b + m) fun x => hermiteCoulomb x p ![0, 0, 0] (A - C)) = …
  simp only [hermiteCoulomb_zero,H,zero_add];/-> ⊢ (∑ x ∈ range (k + 1), ww (1 / (2 * p)) (P ↑2) k x * SS (1 / (2 * p)) (a + b + x) fun x => (-2 * p) ^ x * boys x (p * (P ↑0 ^ 2 + P ↑1 ^ 2 + P ↑2 ^ 2))) = … -/ rfl
lemma mom0 {p : ℝ} (hp : 0<p) (C A : Space) (P : ℕ → ℝ) (H : ∀ k,(A-C) k=P k) (i j k) :
    ∫ x,gto 0 C ![i,j,k] x*gto p A 0 x=√(Real.pi/p)^3*mom 0 p P i j k := by
  have e (h X i) : ∑ a∈range (i+1),ww h X i a=qm_expansion i 0 0 h X 0 := by
    have := stage h X (fun n t => if t=0 then if n=0 then 1 else 0 else 0) (by simp) i 0
    --> this : (SS h 0 fun n => LL h X i fun t => if t = 0 then if n = 0 then 1 else 0 else 0) = ∑ m ∈ range (i + 1), ww h X i m * SS h (0 + m) fun x => if 0 = 0 then if x = 0 then 1 else 0 else 0
    simpa [SS,LL] using this.symm
  simp only [PiLp.sub_apply] at H
  --> H : ∀ (k : Fin 3), A.ofLp k - C.ofLp k = P ↑k
  rw [gto_overlap (by linarith)]
  --> ⊢ ∏ k_1, qm_overlap 0 (C.ofLp k_1) (![i, j, k] k_1) p (A.ofLp k_1) (0 k_1) = …
  simp only [mom,seed,if_true,mul_one,←sum_mul,e]
  --> ⊢ ∏ x, qm_overlap 0 (C.ofLp x) (![i, j, k] x) p (A.ofLp x) (0 x) = √(Real.pi / p) ^ 3 * (qm_expansion i 0 0 (1 / (2 * p)) (P 0) 0 * (qm_expansion j 0 0 (1 / (2 * p)) (P 1) 0 * qm_expansion k 0 0 (1 / (2 * p)) (P 2) 0))
  simp [Fin.prod_univ_three,qm_overlap,qm_product,hp.ne',H];/-> ⊢ qm_expansion i 0 0 (p⁻¹ * 2⁻¹) (P 0) 0 * √(Real.pi / p) * (qm_expansion j 0 0 (p⁻¹ * 2⁻¹) (P 1) 0 * √(Real.pi / p)) * (qm_expansion k 0 0 (p⁻¹ * 2⁻¹) (P 2) 0 * √(Real.pi / p)) = √(Real.pi / p) ^ 3 * (qm_expansion i 0 0 (p⁻¹ * 2⁻¹) (P 0) 0 * (qm_expansion j 0 0 (p⁻¹ * 2⁻¹) (P 1) 0 * qm_expansion k 0 0 (p⁻¹ * 2⁻¹) (P 2) 0)) -/ ring
def nu (c : ℕ) : Space := !₂[XX c 0,XX c 1,XX c 2]
lemma nu_k (c k) : nu c k=XX c k := by fin_cases k <;> rfl
def mo (c i j k : ℕ) (x : Space) := (x 0-XX c 0)^i*((x 1-XX c 1)^j*(x 2-XX c 2)^k)
def wt (w c : ℕ) (x : Space) : ℝ := if w=0 then 1 else if w=2 then ‖x-nu c‖ else 1/‖x-nu c‖
@[fun_prop] lemma wt_w (w c) : Weight (wt w c) := by unfold wt;/-> ⊢ Weight fun x => if w = 0 then 1 else if w = 2 then ‖x - nu c‖ else 1 / ‖x - nu c‖ -/ split_ifs <;> fun_prop
lemma mo_g (c i j k) : mo c i j k=gto 0 (nu c) ![i,j,k] := by
  ext x;/-> x : Space  ⊢ mo c i j k x = gto 0 (nu c) ![i, j, k] x -/ simp [mo,gto,Fin.prod_univ_three,nu_k,mul_assoc]
@[fun_prop] lemma mo_t (c i j k) : Tempered (mo c i j k) := by rw [mo_g];/-> ⊢ Tempered (gto 0 (nu c) ![i, j, k]) -/ exact tempered_gto le_rfl
lemma nsq (x : Space) : ‖x‖^2=x 0^2+x 1^2+x 2^2 := by simp [EuclideanSpace.norm_sq_eq,Fin.sum_univ_three]
def m3 (w N : ℕ) (p : ℝ) (P : ℕ → ℝ) (i j k : ℕ) : ℝ :=
  let h := 1/(2*p); let T := p*(P 0^2+P 1^2+P 2^2)
  if i+j+k≤N then if w=0 then (∑ a∈range (i+1),ww h (P 0) i a)*((∑ a∈range (j+1),ww h (P 1) j a)*∑ a∈range (k+1),ww h (P 2) k a) else
  ∑ a∈range (i+1),ww h (P 0) i a*if k+j+a≤N then ∑ b∈range (j+1),ww h (P 1) j b*
   (if k+(a+b)≤N then ∑ c∈range (k+1),ww h (P 2) k c*SS h (a+b+c) (fun n => (-2*p)^n*qm_boys_down n (N-n) T (Real.exp (-T)) (if w=0 then 0 else boys N T)) else 0) else 0 else 0
lemma m3_eq {w N p P i j k} (H : i+j+k≤N) : m3 w N p P i j k=mom w p P i j k := by
  by_cases h : w=0 <;> simp only [m3,mom,seed,h,H,if_true,if_false]
  --> h : w = 0
  --> ⊢ (∑ a ∈ range (i + 1), ww (1 / (2 * p)) (P 0) i a) * ((∑ a ∈ range (j + 1), ww (1 / (2 * p)) (P 1) j a) * ∑ a ∈ range (k + 1), ww (1 / (2 * p)) (P 2) k a) = ∑ x ∈ range (i + 1), ww (1 / (2 * p)) (P 0) i x * ∑ x ∈ range (j + 1), ww (1 / (2 * p)) (P 1) j x * ∑ x ∈ range (k + 1), ww (1 / (2 * p)) (P 2) k x * 1
  · simp only [mul_one,←sum_mul]
  --> h : ¬w = 0  ⊢ (long)
  refine sum_congr rfl fun a ha => congrArg _ ?_
  --> a : ℕ;  ha : a ∈ range (i + 1)  ⊢ (long)
  rw [mem_range] at ha;rw [if_pos (by omega)]
  --> ha : a < i + 1  ⊢ (long)
  refine sum_congr rfl fun b hb => congrArg _ ?_
  --> b : ℕ;  hb : b ∈ range (j + 1)  ⊢ (long)
  rw [mem_range] at hb;rw [if_pos (by omega)]
  --> hb : b < j + 1
  --> ⊢ (∑ x ∈ range (k + 1), ww (1 / (2 * p)) (P 2) k x * SS (1 / (2 * p)) (a + b + x) fun n => (-2 * p) ^ n * qm_boys_down n (N - n) (p * (P 0 ^ 2 + P 1 ^ 2 + P 2 ^ 2)) (Real.exp (-(p * (P 0 ^ 2 + P 1 ^ 2 + P 2 ^ 2)))) (boys N (p * (P 0 ^ 2 + P 1 ^ 2 + P 2 ^ 2)))) = ∑ x ∈ range (k + 1), ww (1 / (2 * p)) (P 2) k x * SS (1 / (2 * p)) (a + b + x) fun n => (-2 * p) ^ n * boys n (p * (P 0 ^ 2 + P 1 ^ 2 + P 2 ^ 2))
  refine sum_congr rfl fun c hc => congrArg _ (sum_congr rfl fun n hn => ?_)
  --> c : ℕ;  hc : c ∈ range (k + 1);  n : ℕ;  hn : n ∈ range (a + b + c + 1)
  --> ⊢ ↑((a + b + c).choose n) * ((1 / (2 * p)) ^ n * (fun n => …) n) = ↑((a + b + c).choose n) * ((1 / (2 * p)) ^ n * (fun n => …) n)
  rw [mem_range] at hc hn;beta_reduce;/-> hc : c < k + 1;  hn : n < a + b + c + 1  ⊢ ↑((a + b + c).choose n) * ((1 / (2 * p)) ^ n * ((-2 * p) ^ n * …)) = ↑((a + b + c).choose n) * ((1 / (2 * p)) ^ n * ((-2 * p) ^ n * …)) -/ rw [boys_down (by omega)]
def pre (w : ℕ) (p : ℝ) := if w=0 then √(Real.pi/p)^3 else 2*Real.pi/p
def m4 (w N p P i j k) := m3 w N p P (i+2) j k+m3 w N p P i (j+2) k+m3 w N p P i j (k+2)
lemma momw {p : ℝ} (hp : 0<p) (c) (A : Space) (P : ℕ → ℝ) (H : ∀ k,(A-nu c) k=P k) (w N i j k) (hN : i+j+k+(if w=2 then 2 else 0)≤N) :
    ∫ x,wt w c x*(mo c i j k x*gto p A 0 x)=pre w p*if w=2 then m4 w N p P i j k else m3 w N p P i j k := by
  have h1 := mom1 hp _ _ P H
  --> h1 : ∀ (i j k : ℕ), ∫ (x : Space), 1 / ‖x - nu c‖ * (gto 0 (nu c) ![i, j, k] x * gto p A 0 x) = 2 * Real.pi / p * mom 1 p P i j k
  simp only [←mo_g] at h1
  --> h1 : ∀ (i j k : ℕ), ∫ (x : Space), 1 / ‖x - nu c‖ * (mo c i j k x * gto p A 0 x) = 2 * Real.pi / p * mom 1 p P i j k
  split_ifs at hN ⊢ with h
  --> h : w = 2;  hN : i + j + k + 2 ≤ N
  --> ⊢ ∫ (x : Space), wt w c x * (mo c i j k x * gto p A 0 x) = pre w p * m4 w N p P i j k
  · subst h
    --> ⊢ ∫ (x : Space), wt 2 c x * (mo c i j k x * gto p A 0 x) = pre 2 p * m4 2 N p P i j k
    have e (x) : wt 2 c x*(mo c i j k x*gto p A 0 x)=1/‖x-nu c‖*(mo c (i+2) j k x*gto p A 0 x)+1/‖x-nu c‖*(mo c i (j+2) k x*gto p A 0 x)+1/‖x-nu c‖*(mo c i j (k+2) x*gto p A 0 x) := by
      have : wt 2 c x=‖x-nu c‖^2/‖x-nu c‖ := by simp [wt,sq]
      rw [this,nsq];simp [mo,nu_k];ring
    simp only [e]
    --> ⊢ ∫ (x : Space), 1 / ‖x - nu c‖ * (mo c (i + 2) j k x * gto p A 0 x) + 1 / ‖x - nu c‖ * (mo c i (j + 2) k x * gto p A 0 x) + 1 / ‖x - nu c‖ * (mo c i j (k + 2) x * gto p A 0 x) = pre 2 p * m4 2 N p P i j k
    have := trial_gto (A:=A) (l:=0) hp
    --> this : Trial (gto p A 0)
    rw [integral_add (by fun_prop) (by fun_prop),integral_add (by fun_prop) (by fun_prop),h1,h1,h1,m4,m3_eq (by omega),m3_eq (by omega),m3_eq (by omega),←mul_add,←mul_add];/-> ⊢ 2 * Real.pi / p * (mom 1 p P (i + 2) j k + mom 1 p P i (j + 2) k + mom 1 p P i j (k + 2)) = pre 2 p * (mom 2 p P (i + 2) j k + mom 2 p P i (j + 2) k + mom 2 p P i j (k + 2)) -/ rfl
  --> h : ¬w = 2;  hN : i + j + k + 0 ≤ N
  --> ⊢ ∫ (x : Space), wt w c x * (mo c i j k x * gto p A 0 x) = pre w p * m3 w N p P i j k
  rw [m3_eq (by omega)]
  --> ⊢ ∫ (x : Space), wt w c x * (mo c i j k x * gto p A 0 x) = pre w p * mom w p P i j k
  by_cases g : w=0
  --> g : w = 0
  · simpa [g,wt,pre,mo_g] using mom0 hp _ _ P H i j k
  --> g : ¬w = 0
  · simp only [wt,g,h,if_false,h1,pre,mom,seed,one_ne_zero]
def PP (a b : ℝ) (A B c k : ℕ) := (a*(XX A k-XX c k)+b*(XX B k-XX c k))/(a+b)
def EE (a b : ℝ) (A B : ℕ) := Real.exp (-(a*b/(a+b))*∑ k∈range 3,(XX A k-XX B k)^2)
def pr (w c : ℕ) (a b : ℝ) (A B p q : ℕ) (d e : ℕ → ℝ) :=
  let N := pdeg p+pdeg q+if w=2 then 2 else 0
  EE a b A B*pre w (a+b)*∑ t∈range (plen p),d t*if w=2 then
   ∑ u∈range (plen q),e u*m4 w N (a+b) (PP a b A B c) (pex p t 0+pex q u 0) (pex p t 1+pex q u 1) (pex p t 2+pex q u 2) else
   ∑ u∈range (plen q),e u*m3 w N (a+b) (PP a b A B c) (pex p t 0+pex q u 0) (pex p t 1+pex q u 1) (pex p t 2+pex q u 2)
def shl (c : ℕ) (a : ℝ) (A p : ℕ) (d : ℕ → ℝ) (x) := ∑ t∈range (plen p),d t*(mo c (pex p t 0) (pex p t 1) (pex p t 2) x*gto a (nu A) 0 x)
def I (w c) (f g : Space → ℝ) := ∫ x,wt w c x*(f x*g x)
lemma I_c (w c f g) : I w c f g=I w c g f := by simp only [I,mul_comm (f _)]
lemma I_s (w c) (s t : Finset ℕ) (f g : ℕ → Space → ℝ) (hf : ∀ i∈s,Trial (f i)) (hg : ∀ i∈t,Trial (g i)) :
    I w c (fun x => ∑ i∈s,f i x) (fun x => ∑ i∈t,g i x)=∑ i∈s,∑ j∈t,I w c (f i) (g j) := by
  have h (i) (hi : i∈s) (j) (hj : j∈t) : Integrable fun x => wt w c x*(f i x*g j x) := by
    have := hf i hi;have := hg j hj;/-> this✝ : Trial (f i);  this : Trial (g j) -/ fun_prop
  simp only [I,sum_mul_sum];simp only [mul_sum]
  --> ⊢ ∫ (x : Space), ∑ x_1 ∈ s, ∑ i ∈ t, wt w c x * (f x_1 x * g i x) = ∑ i ∈ s, ∑ j ∈ t, ∫ (x : Space), wt w c x * (f i x * g j x)
  rw [integral_finsetSum _ fun i hi => integrable_finsetSum _ (h i hi)]
  --> ⊢ ∑ i ∈ s, ∫ (a : Space), ∑ i_1 ∈ t, wt w c a * (f i a * g i_1 a) = …
  exact sum_congr rfl fun i hi => integral_finsetSum _ (h i hi)
def Dg (p) := ∀ t∈range (plen p),pex p t 0+pex p t 1+pex p t 2≤pdeg p
lemma pr_eq {w c a b A B p q d e} (ha : 0<a) (hb : 0<b) (hp : Dg p) (hq : Dg q) :
    I w c (shl c a A p d) (shl c b B q e)=pr w c a b A B p q d e := by
  have hab := add_pos ha hb
  --> hab : 0 < a + b
  have G (x) : gto a (nu A) 0 x*gto b (nu B) 0 x=EE a b A B*gto (a+b) (productCentre a (nu A) b (nu B)) 0 x := by
    simp [gto,EE,←Real.exp_add,nsq,productCentre,nu_k,sum_range_succ];field_simp;ring
  unfold shl pr
  rw [I_s _ _ _ _ _ _ (by intros;fun_prop (disch := assumption)) (by intros;/-> a✝ : i✝ ∈ range (plen q)  ⊢ Trial fun x => e i✝ * (mo c (pex q i✝ 0) (pex q i✝ 1) (pex q i✝ 2) x * gto b (nu B) 0 x) -/ fun_prop (disch := assumption))]
  simp only [←sum_ite_irrel,←mul_ite,mul_sum]
  refine sum_congr rfl fun t ht => sum_congr rfl fun u hu => ?_
  --> t : ℕ;  ht : t ∈ range (plen p);  u : ℕ;  hu : u ∈ range (plen q)  ⊢ (long)
  have := momw hab c (productCentre a (nu A) b (nu B)) (PP a b A B c) (by intro k;simp [productCentre,PP,nu_k];field_simp;ring) w (pdeg p+pdeg q+if w=2 then 2 else 0) (pex p t 0+pex q u 0) (pex p t 1+pex q u 1) (pex p t 2+pex q u 2) (by have := hp t ht;have := hq u hu;/-> this✝ : pex p t 0 + pex p t 1 + pex p t 2 ≤ pdeg p;  this : pex q u 0 + pex q u 1 + pex q u 2 ≤ pdeg q  ⊢ (pex p t 0 + pex q u 0 + (pex p t 1 + pex q u 1) + (pex p t 2 + pex q u 2) + if w = 2 then 2 else 0) ≤ pdeg p + pdeg q + if w = 2 then 2 else 0 -/ omega)
  rw [show ∀ a b c d e : ℝ,a*b*(c*(d*e))=a*c*d*(b*e) by intros;ring,←this,←integral_const_mul,I]
  --> ⊢ ∫ (x : Space), wt w c x * (d t * (mo c (pex p t 0) (pex p t 1) (pex p t 2) x * gto a (nu A) 0 x) * (e u * (mo c (pex q u 0) (pex q u 1) (pex q u 2) x * gto b (nu B) 0 x))) = ∫ (a_1 : Space), EE a b A B * d t * e u * (wt w c a_1 * (mo c (pex p t 0 + pex q u 0) (pex p t 1 + pex q u 1) (pex p t 2 + pex q u 2) a_1 * gto (a + b) (productCentre a (nu A) b (nu B)) 0 a_1))
  congr 1;ext x
  --> x : Space
  --> ⊢ … = EE a b A B * d t * e u * (wt w c x * (mo c (pex p t 0 + pex q u 0) (pex p t 1 + pex q u 1) (pex p t 2 + pex q u 2) x * gto (a + b) (productCentre a (nu A) b (nu B)) 0 x))
  linear_combination (norm := (unfold mo;ring)) wt w c x*d t*e u*mo c (pex p t 0+pex q u 0) (pex p t 1+pex q u 1) (pex p t 2+pex q u 2) x*G x
def dd (f o c s t : ℕ) := if t < plen (pat (f-5) s o) then den f o c s (pex (pat (f-5) s o) t 0) (pex (pat (f-5) s o) t 1) (pex (pat (f-5) s o) t 2) else 0
def pa (w c f o g q s r) := pr w c (alp (f-5) s) (alp (g-5) r) (cen (f-5) s) (cen (g-5) r) (pat (f-5) s o) (pat (g-5) r q) (dd f o c s) (dd g q c r)
lemma BB_pa (w c f o g q) : BB w c f o g q=if f=g ∧ o=q then ∑ s∈range (cnt (f-5)),(2*∑ r∈range s,pa w c f o g q s r+pa w c f o g q s s) else ∑ s∈range (cnt (f-5)),∑ r∈range (cnt (g-5)),pa w c f o g q s r := rfl
end Z
end
end

-- Module B
section
noncomputable section
namespace Z
open QM Finset Numerics
def og (o : ℕ) (a A l x) := if o=0 then gto a A l x else en*gto a A l x+(-0.5)*lap (gto a A l) x
lemma og_t {o a A l} (h : 0<a) : Trial (og o a A l) := by unfold og;/-> ⊢ Trial fun x => if o = 0 then gto a A l x else en * gto a A l x + -0.5 * lap (gto a A l) x -/ split_ifs <;> fun_prop (disch := assumption)
lemma sh_s {b c k l n} (x : ℝ) (h : l<n) : ∑ i∈range n,sh b c k l i*(x-XX c k)^i=(x-XX b k)^l := by
  rw [show x-XX b k=(x-XX c k)+(XX c k-XX b k) by ring,add_pow,←sum_subset (range_mono (show l+1≤n from h))]
  --> ⊢ ∑ x_1 ∈ range (l + 1), sh b c k l x_1 * (x - XX c k) ^ x_1 = ∑ m ∈ range (l + 1), (x - XX c k) ^ m * (XX c k - XX b k) ^ (l - m) * ↑(l.choose m)
  · exact sum_congr rfl fun _ _ => by unfold sh;/-> x✝ : x✝¹ ∈ range (l + 1)  ⊢ (XX c k - XX b k) ^ (l - x✝¹) * ↑(l.choose x✝¹) * (x - XX c k) ^ x✝¹ = (x - XX c k) ^ x✝¹ * (XX c k - XX b k) ^ (l - x✝¹) * ↑(l.choose x✝¹) -/ ring
  --> ⊢ ∀ x_1 ∈ range n, x_1 ∉ range (l + 1) → sh b c k l x_1 * (x - XX c k) ^ x_1 = 0
  · intro i _ hi;/-> i : ℕ;  a✝ : i ∈ range n;  hi : i ∉ range (l + 1)  ⊢ sh b c k l i * (x - XX c k) ^ i = 0 -/ simp [sh,Nat.choose_eq_zero_of_lt (show l< i by simpa using hi)]
lemma sh2_s {a b c k l n} (x : ℝ) (h : l+2<n) : ∑ i∈range n,sh2 a b c k l i*(x-XX c k)^i=l*(l-1:ℝ)*(x-XX b k)^(l-2)-2*a*(2*l+1)*(x-XX b k)^l+4*a*a*(x-XX b k)^(l+2) := by
  rw [←sh_s (c:=c) x h,←sh_s (c:=c) x (show l<n by omega),←sh_s (c:=c) x (show l-2<n by omega)]
  --> ⊢ … = ↑l * (↑l - 1) * ∑ i ∈ range n, sh b c k (l - 2) i * (x - XX c k) ^ i - 2 * a * (2 * ↑l + 1) * ∑ i ∈ range n, sh b c k l i * (x - XX c k) ^ i + 4 * a * a * ∑ i ∈ range n, sh b c k (l + 2) i * (x - XX c k) ^ i
  simp only [mul_sum,←sum_sub_distrib,←sum_add_distrib]
  --> ⊢ … = ∑ x_1 ∈ range n, (↑l * (↑l - 1) * (sh b c k (l - 2) x_1 * (x - XX c k) ^ x_1) - 2 * a * (2 * ↑l + 1) * (sh b c k l x_1 * (x - XX c k) ^ x_1) + 4 * a * a * (sh b c k (l + 2) x_1 * (x - XX c k) ^ x_1))
  exact sum_congr rfl fun _ _ => by unfold sh2;/-> x✝ : x✝¹ ∈ range n  ⊢ (↑l * (↑l - 1) * sh b c k (l - 2) x✝¹ - 2 * a * (2 * ↑l + 1) * sh b c k l x✝¹ + 4 * a * a * sh b c k (l + 2) x✝¹) * (x - XX c k) ^ x✝¹ = ↑l * (↑l - 1) * (sh b c k (l - 2) x✝¹ * (x - XX c k) ^ x✝¹) - 2 * a * (2 * ↑l + 1) * (sh b c k l x✝¹ * (x - XX c k) ^ x✝¹) + 4 * a * a * (sh b c k (l + 2) x✝¹ * (x - XX c k) ^ x✝¹) -/ ring
lemma term_s {o a b c l m n L M N} (x) (h : l+2<L) (h1 : m+2<M) (h2 : n+2<N) :
    og o a (nu b) ![l,m,n] x=(∑ z∈range L×ˢrange M×ˢrange N,Numerics.term o a b c l m n z.1 z.2.1 z.2.2*mo c z.1 z.2.1 z.2.2 x)*gto a (nu b) 0 x := by
  have e (f g h : ℕ → ℝ) : ∑ z∈range L×ˢrange M×ˢrange N,f z.1*g z.2.1*h z.2.2*mo c z.1 z.2.1 z.2.2 x=(∑ i∈range L,f i*(x 0-XX c 0)^i)*((∑ i∈range M,g i*(x 1-XX c 1)^i)*∑ i∈range N,h i*(x 2-XX c 2)^i) := by
    rw [sum_mul_sum,←sum_product',sum_mul_sum,←sum_product']
    --> ⊢ … = ∑ x_1 ∈ range L ×ˢ range M ×ˢ range N, f x_1.1 * (x.ofLp 0 - XX c 0) ^ x_1.1 * (g x_1.2.1 * (x.ofLp 1 - XX c 1) ^ x_1.2.1 * (h x_1.2.2 * (x.ofLp 2 - XX c 2) ^ x_1.2.2))
    exact sum_congr rfl fun _ _ => by unfold mo;/-> x✝¹ : ℕ × ℕ × ℕ;  x✝ : x✝¹ ∈ range L ×ˢ range M ×ˢ range N  ⊢ f x✝¹.1 * g x✝¹.2.1 * h x✝¹.2.2 * ((x.ofLp 0 - XX c 0) ^ x✝¹.1 * ((x.ofLp 1 - XX c 1) ^ x✝¹.2.1 * (x.ofLp 2 - XX c 2) ^ x✝¹.2.2)) = f x✝¹.1 * (x.ofLp 0 - XX c 0) ^ x✝¹.1 * (g x✝¹.2.1 * (x.ofLp 1 - XX c 1) ^ x✝¹.2.1 * (h x✝¹.2.2 * (x.ofLp 2 - XX c 2) ^ x✝¹.2.2)) -/ ring
  unfold og Numerics.term
  split_ifs <;> simp only [add_mul,mul_assoc en,mul_assoc (-0.5:ℝ),sum_add_distrib,←mul_sum,e] <;>
    simp (disch := omega) only [sh_s,sh2_s,lap_gto] <;>
    simp [gto,Fin.prod_univ_three,Fin.sum_univ_three,nu_k]
  --> h✝ : o = 0
  --> ⊢ (x.ofLp 0 - XX b 0) ^ l * (x.ofLp 1 - XX b 1) ^ m * (x.ofLp 2 - XX b 2) ^ n = (x.ofLp 0 - XX b 0) ^ l * ((x.ofLp 1 - XX b 1) ^ m * (x.ofLp 2 - XX b 2) ^ n)
  all_goals ring
def ll (f s t : ℕ) := ![pex (pat (f-5) s 2) t 0,pex (pat (f-5) s 2) t 1,pex (pat (f-5) s 2) t 2]
def us (f o s : ℕ) (x) := ∑ t∈range (plen (pat (f-5) s 2)),coef f s t*og o (alp (f-5) s) (nu (cen (f-5) s)) (ll f s t) x
def U (f o : ℕ) (x) := ∑ s∈range (cnt (f-5)),us f o s x
lemma U5 : U 5 0=∑ a∈range 5,U a 0 := by
  ext x;/-> x : Space  ⊢ U 5 0 x = (∑ a ∈ range 5, U a 0) x -/ simp [sum_range_succ,U,us,coef,ll,add_mul,sum_add_distrib]
def Ok (f o c : ℕ) := f<156 ∧ o<2 ∧ c<5 ∧ (5<f ∨ (o=0 ∧ f=5) ∨ (o=1 ∧ f=c))
def K := form₁ fun _ => en
variable (H : A.Facts)
include H
lemma apos {f s} (hf : f<156) (hs : s∈range (cnt (f-5))) : 0<alp (f-5) s := H.1 f hf s (mem_range.1 hs)
lemma us_t {f} (o) (hf : f<156) (s) (hs : s∈range (cnt (f-5))) : Trial (us f o s) :=
  Trial.sum _ fun _ _ => (og_t (apos H hf hs)).tempered_mul (.const _)
lemma U_t {f} (o) (hf : f<156) : Trial (U f o) := Trial.sum _ (us_t H o hf)
lemma us_eq {f o c s} (h : Ok f o c) (hs : s∈range (cnt (f-5))) : us f o s=shl c (alp (f-5) s) (cen (f-5) s) (pat (f-5) s o) (dd f o c s) := by
  rw [mem_range] at hs
  --> hs : s < cnt (f - 5)
  have b (o ho t ht) := (H.2.1 f h.1 s hs o ho t (mem_range.1 ht)).2
  --> b : ∀ o < 3, ∀ t ∈ range (plen (pat (f - 5) s o)), ∀ k < 3, (pex (pat (f - 5) s o) t k + if o = 2 then 2 else 0) < pbox (pat (f - 5) s 2) k
  have v := (H.2.2.1 f h.1 o h.2.1 c h.2.2.1).resolve_left (not_not.2 h.2.2.2) s hs
  --> v : ∀ i < pbox (pat (f - 5) s 2) 0, ∀ j < pbox (pat (f - 5) s 2) 1, ∀ k < pbox (pat (f - 5) s 2) 2, (∑ t ∈ range (plen (pat (f - 5) s o)), if pex (pat (f - 5) s o) t 0 = i ∧ pex (pat (f - 5) s o) t 1 = j ∧ pex (pat (f - 5) s o) t 2 = k then 1 else 0) = 1 ∨ den f o c s i j k = 0
  ext x
  --> x : Space  ⊢ us f o s x = shl c (alp (f - 5) s) (cen (f - 5) s) (pat (f - 5) s o) (dd f o c s) x
  let S := range (pbox (pat (f-5) s 2) 0)×ˢrange (pbox (pat (f-5) s 2) 1)×ˢrange (pbox (pat (f-5) s 2) 2)
  let F (z : ℕ×ℕ×ℕ) := den f o c s z.1 z.2.1 z.2.2*(mo c z.1 z.2.1 z.2.2 x*gto (alp (f-5) s) (nu (cen (f-5) s)) 0 x)
  trans ∑ z∈S,F z
  --> ⊢ us f o s x = ∑ z ∈ S, F z
  · simp only [F,den,sum_mul];rw [sum_comm]
    --> ⊢ us f o s x = ∑ y ∈ range (plen (pat (f - 5) s 2)), ∑ x_1 ∈ S, coef f s y * term o (alp (f - 5) s) (cen (f - 5) s) c (pex (pat (f - 5) s 2) y 0) (pex (pat (f - 5) s 2) y 1) (pex (pat (f - 5) s 2) y 2) x_1.1 x_1.2.1 x_1.2.2 * (mo c x_1.1 x_1.2.1 x_1.2.2 x * gto (alp (f - 5) s) (nu (cen (f - 5) s)) 0 x)
    refine sum_congr rfl fun t ht => ?_
    --> t : ℕ;  ht : t ∈ range (plen (pat (f - 5) s 2))
    --> ⊢ coef f s t * og o (alp (f - 5) s) (nu (cen (f - 5) s)) (ll f s t) x = ∑ x_1 ∈ S, coef f s t * term o (alp (f - 5) s) (cen (f - 5) s) c (pex (pat (f - 5) s 2) t 0) (pex (pat (f - 5) s 2) t 1) (pex (pat (f - 5) s 2) t 2) x_1.1 x_1.2.1 x_1.2.2 * …
    have B := b 2 (by omega) t ht
    --> B : ∀ k < 3, (pex (pat (f - 5) s 2) t k + if 2 = 2 then 2 else 0) < pbox (pat (f - 5) s 2) k
    simp only [if_true] at B
    --> B : ∀ k < 3, pex (pat (f - 5) s 2) t k + 2 < pbox (pat (f - 5) s 2) k
    rw [ll,term_s (c:=c) x (B 0 (by omega)) (B 1 (by omega)) (B 2 (by omega)),sum_mul,mul_sum]
    exact sum_congr rfl fun _ _ => by ring
  --> ⊢ ∑ z ∈ S, F z = shl c (alp (f - 5) s) (cen (f - 5) s) (pat (f - 5) s o) (dd f o c s) x
  trans ∑ z∈S,(∑ t∈range (plen (pat (f-5) s o)),if (pex (pat (f-5) s o) t 0,pex (pat (f-5) s o) t 1,pex (pat (f-5) s o) t 2)=z then (1:ℝ) else 0)*F z
  --> ⊢ ∑ z ∈ S, F z = ∑ z ∈ S, (∑ t ∈ range (plen (pat (f - 5) s o)), if (pex (pat (f - 5) s o) t 0, pex (pat (f - 5) s o) t 1, pex (pat (f - 5) s o) t 2) = z then 1 else 0) * F z
  · refine sum_congr rfl fun ⟨i,j,k⟩ hz => ?_
    --> x✝ : ℕ × ℕ × ℕ;  i j k : ℕ;  hz : (i, j, k) ∈ S
    --> ⊢ F (i, j, k) = (∑ t ∈ range (plen (pat (f - 5) s o)), if … = (i, j, k) then 1 else 0) * F (i, j, k)
    simp only [S,mem_product,mem_range] at hz
    --> hz : i < pbox (pat (f - 5) s 2) 0 ∧ j < pbox (pat (f - 5) s 2) 1 ∧ k < pbox (pat (f - 5) s 2) 2
    rcases v i hz.1 j hz.2.1 k hz.2.2 with e|e
    --> e : (∑ t ∈ range (plen (pat (f - 5) s o)), if pex (pat (f - 5) s o) t 0 = i ∧ pex (pat (f - 5) s o) t 1 = j ∧ pex (pat (f - 5) s o) t 2 = k then 1 else 0) = 1
    · simp only [Prod.mk.injEq];/-> ⊢ F (i, j, k) = (∑ x ∈ range (plen (pat (f - 5) s o)), if pex (pat (f - 5) s o) x 0 = i ∧ pex (pat (f - 5) s o) x 1 = j ∧ pex (pat (f - 5) s o) x 2 = k then 1 else 0) * F (i, j, k) -/ rw [e,one_mul]
    --> e : den f o c s i j k = 0
    · simp [F,e]
  --> ⊢ ∑ z ∈ S, (∑ t ∈ range (plen (pat (f - 5) s o)), if (pex (pat (f - 5) s o) t 0, pex (pat (f - 5) s o) t 1, pex (pat (f - 5) s o) t 2) = z then 1 else 0) * F z = …
  simp only [sum_mul];rw [sum_comm]
  --> ⊢ ∑ y ∈ range (plen (pat (f - 5) s o)), ∑ x ∈ S, (if (pex (pat (f - 5) s o) y 0, pex (pat (f - 5) s o) y 1, pex (pat (f - 5) s o) y 2) = x then 1 else 0) * F x = …
  refine sum_congr rfl fun t ht => ?_
  --> t : ℕ;  ht : t ∈ range (plen (pat (f - 5) s o))
  --> ⊢ ∑ x ∈ S, (if (pex (pat (f - 5) s o) t 0, pex (pat (f - 5) s o) t 1, pex (pat (f - 5) s o) t 2) = x then 1 else 0) * F x = dd f o c s t * (mo c (pex (pat (f - 5) s o) t 0) (pex (pat (f - 5) s o) t 1) (pex (pat (f - 5) s o) t 2) x * gto (alp (f - 5) s) (nu (cen (f - 5) s)) 0 x)
  simp only [ite_mul,one_mul,zero_mul,sum_ite_eq]
  --> ⊢ (if … ∈ S then F (pex (pat (f - 5) s o) t 0, pex (pat (f - 5) s o) t 1, pex (pat (f - 5) s o) t 2) else 0) = …
  rw [dd,if_pos (mem_range.1 ht)]
  --> ⊢ … = den f o c s (pex (pat (f - 5) s o) t 0) (pex (pat (f - 5) s o) t 1) (pex (pat (f - 5) s o) t 2) * …
  apply if_pos
  --> ⊢ (pex (pat (f - 5) s o) t 0, pex (pat (f - 5) s o) t 1, pex (pat (f - 5) s o) t 2) ∈ S
  have B (k hk) := Nat.lt_of_add_right_lt (b o (by have := h.2.1;omega) t ht k hk)
  --> B : ∀ k < 3, pex (pat (f - 5) s o) t k < pbox (pat (f - 5) s 2) k
  simp [S,B]
lemma BB_eq (w c f o g q) (h : Ok f o c) (k : Ok g q c) : BB w c f o g q=I w c (U f o) (U g q) := by
  have e (s) (hs : s∈range (cnt (f-5))) (r) (hr : r∈range (cnt (g-5))) : pa w c f o g q s r=I w c (us f o s) (us g q r) := by
    rw [us_eq H h hs,us_eq H k hr]
    --> ⊢ pa w c f o g q s r = I w c (shl c (alp (f - 5) s) (cen (f - 5) s) (pat (f - 5) s o) (dd f o c s)) (shl c (alp (g - 5) r) (cen (g - 5) r) (pat (g - 5) r q) (dd g q c r))
    exact (pr_eq (apos H h.1 hs) (apos H k.1 hr)
      (fun t ht => (H.2.1 f h.1 s (mem_range.1 hs) o (by have := h.2.1;omega) t (mem_range.1 ht)).1)
      (fun t ht => (H.2.1 g k.1 r (mem_range.1 hr) q (by have := k.2.1;omega) t (mem_range.1 ht)).1)).symm
  unfold U
  --> ⊢ BB w c f o g q = I w c (fun x => ∑ s ∈ range (cnt (f - 5)), us f o s x) fun x => ∑ s ∈ range (cnt (g - 5)), us g q s x
  rw [I_s _ _ _ _ _ _ (us_t H o h.1) (us_t H q k.1),BB_pa]
  --> ⊢ (if f = g ∧ o = q then ∑ s ∈ range (cnt (f - 5)), (2 * ∑ r ∈ range s, pa w c f o g q s r + pa w c f o g q s s) else ∑ s ∈ range (cnt (f - 5)), ∑ r ∈ range (cnt (g - 5)), pa w c f o g q s r) = ∑ i ∈ range (cnt (f - 5)), ∑ j ∈ range (cnt (g - 5)), I w c (us f o i) (us g q j)
  split_ifs with z
  --> z : f = g ∧ o = q
  --> ⊢ ∑ s ∈ range (cnt (f - 5)), (2 * ∑ r ∈ range s, pa w c f o g q s r + pa w c f o g q s s) = ∑ i ∈ range (cnt (f - 5)), ∑ j ∈ range (cnt (g - 5)), I w c (us f o i) (us g q j)
  · obtain ⟨rfl,rfl⟩ := z
    --> k : Ok f o c
    --> e : ∀ s ∈ range (cnt (f - 5)), ∀ r ∈ range (cnt (f - 5)), pa w c f o f o s r = I w c (us f o s) (us f o r)
    --> ⊢ ∑ s ∈ range (cnt (f - 5)), (2 * ∑ r ∈ range s, pa w c f o f o s r + pa w c f o f o s s) = ∑ i ∈ range (cnt (f - 5)), ∑ j ∈ range (cnt (f - 5)), I w c (us f o i) (us f o j)
    generalize cnt (f-5)=n at e
    --> n : ℕ;  e : ∀ s ∈ range n, ∀ r ∈ range n, pa w c f o f o s r = I w c (us f o s) (us f o r)
    --> ⊢ ∑ s ∈ range n, … = ∑ i ∈ range n, ∑ j ∈ range n, I w c (us f o i) (us f o j)
    simp only [mem_range] at e
    --> e : ∀ s < n, ∀ r < n, pa w c f o f o s r = I w c (us f o s) (us f o r)
    induction n with
    --> e : ∀ s < 0, ∀ r < 0, pa w c f o f o s r = I w c (us f o s) (us f o r)
    --> ⊢ ∑ s ∈ range 0, … = ∑ i ∈ range 0, ∑ j ∈ range 0, I w c (us f o i) (us f o j)
    | zero => simp
    | succ n ih =>
      --> ih : (∀ s < n, ∀ r < n, pa w c f o f o s r = I w c (us f o s) (us f o r)) → ∑ s ∈ range n, (2 * ∑ r ∈ range s, pa w c f o f o s r + pa w c f o f o s s) = ∑ i ∈ range n, ∑ j ∈ range n, I w c (us f o i) (us f o j)
      --> e : ∀ s < n + 1, ∀ r < n + 1, pa w c f o f o s r = I w c (us f o s) (us f o r)
      --> ⊢ ∑ s ∈ range (n + 1), … = ∑ i ∈ range (n + 1), ∑ j ∈ range (n + 1), I w c (us f o i) (us f o j)
      rw [sum_range_succ,ih (fun s _ r _ => e s (by omega) r (by omega)),e n (by omega) n (by omega),
        sum_congr rfl fun r (hr : r∈range n) => e n (by omega) r (by have := mem_range.1 hr;/-> r : ℕ;  hr : r ∈ range n;  this : r < n  ⊢ r < n + 1 -/ omega)]
      --> ⊢ ∑ i ∈ range n, ∑ j ∈ range n, I w c (us f o i) (us f o j) + (2 * ∑ r ∈ range n, I w c (us f o n) (us f o r) + I w c (us f o n) (us f o n)) = …
      simp only [sum_range_succ,sum_add_distrib,I_c w c (us f o n)];/-> ⊢ … + (2 * ∑ x ∈ range n, I w c (us f o x) (us f o n) + I w c (us f o n) (us f o n)) = ∑ i ∈ range n, ∑ j ∈ range n, I w c (us f o i) (us f o j) + ∑ x ∈ range n, I w c (us f o x) (us f o n) + (∑ x ∈ range n, I w c (us f o x) (us f o n) + I w c (us f o n) (us f o n)) -/ ring
  --> z : ¬(f = g ∧ o = q)
  --> ⊢ ∑ s ∈ range (cnt (f - 5)), ∑ r ∈ range (cnt (g - 5)), pa w c f o g q s r = ∑ i ∈ range (cnt (f - 5)), ∑ j ∈ range (cnt (g - 5)), I w c (us f o i) (us g q j)
  · exact sum_congr rfl fun s hs => sum_congr rfl (e s hs)
lemma K_U {f g} (c) (hf : f<156) (hg : Trial g) : I 0 c g (U f 1)=K (U f 0) g := by
  have lin (s : Finset ℕ) (d : ℕ → ℝ) (u v : ℕ → Space → ℝ) (hu : ∀ i∈s,Trial (u i)) (hv : ∀ i∈s,Trial (v i))
      (h : ∀ i∈s,K (u i) g=∫ x,v i x*g x) : K (fun x => ∑ i∈s,d i*u i x) g=∫ x,(∑ i∈s,d i*v i x)*g x := by
    rw [K,form₁_sum (by fun_prop) s d hu hg]
    --> ⊢ ∑ i ∈ s, d i * form₁ (fun x => en) (u i) g = ∫ (x : Space), (∑ i ∈ s, d i * v i x) * g x
    simp only [sum_mul,mul_assoc]
    --> ⊢ ∑ i ∈ s, d i * form₁ (fun x => en) (u i) g = ∫ (x : Space), ∑ x_1 ∈ s, d x_1 * (v x_1 x * g x)
    rw [integral_finsetSum _ fun i hi => by have := hv i hi;/-> i : ℕ;  hi : i ∈ s;  this : Trial (v i)  ⊢ Integrable (fun x => d i * (v i x * g x)) volume -/ fun_prop]
    --> ⊢ ∑ i ∈ s, d i * form₁ (fun x => en) (u i) g = ∑ i ∈ s, ∫ (a : Space), d i * (v i a * g a)
    exact sum_congr rfl fun i hi => by rw [integral_const_mul,←h i hi,K]
  have := lin _ (fun _ => 1) _ _ (us_t H 0 hf) (us_t H 1 hf) fun s hs => by
    --> s : ℕ;  hs : s ∈ range (cnt (f - 5))  ⊢ K (us f 0 s) g = ∫ (x : Space), us f 1 s x * g x
    have a := apos H hf hs
    --> a : 0 < alp (f - 5) s
    refine lin _ _ _ _ (fun _ _ => og_t a) (fun _ _ => og_t a) fun t _ => ?_
    --> t : ℕ;  x✝ : t ∈ range (plen (pat (f - 5) s 2))
    --> ⊢ K (og 0 (alp (f - 5) s) (nu (cen (f - 5) s)) (ll f s t)) g = ∫ (x : Space), og 1 (alp (f - 5) s) (nu (cen (f - 5) s)) (ll f s t) x * g x
    have := @og_t 1 _ (nu (cen (f-5) s)) (ll f s t) a
    --> this : Trial (og 1 (alp (f - 5) s) (nu (cen (f - 5) s)) (ll f s t))
    change form₁ _ (gto _ _ _) _=_
    --> ⊢ form₁ (fun x => en) (gto (alp (f - 5) s) (nu (cen (f - 5) s)) (ll f s t)) g = …
    exact green₁ [] (by fun_prop) (trial_gto a) hg (by fun_prop) (fun _ _ => contDiff_gto.contDiffAt) (by intros;simp [og];/-> x✝ : Space;  a✝ : x✝ ∉ []  ⊢ -lap … x✝ / 2 + en * gto (alp (f - 5) s) (nu (cen (f - 5) s)) (ll f s t) x✝ = en * gto (alp (f - 5) s) (nu (cen (f - 5) s)) (ll f s t) x✝ + -(0.5 * lap (gto (alp (f - 5) s) (nu (cen (f - 5) s)) (ll f s t)) x✝) -/ ring)
  --> this : K (fun x => ∑ i ∈ range (cnt (f - 5)), 1 * us f 0 i x) g = ∫ (x : Space), (∑ i ∈ range (cnt (f - 5)), 1 * us f 1 i x) * g x
  simp only [one_mul] at this
  --> this : K (fun x => ∑ x_1 ∈ range (cnt (f - 5)), us f 0 x_1 x) g = ∫ (x : Space), (∑ x_1 ∈ range (cnt (f - 5)), us f 1 x_1 x) * g x
  simp only [I,wt,if_true,one_mul,mul_comm (g _)]
  --> ⊢ ∫ (x : Space), U f 1 x * g x = K (U f 0) g
  exact this.symm
end Z
end
end

-- Module C
def C.Facts : Prop :=
  (((0 : ℝ) < Numerics.«en») ∧ (((0 : ℝ) < Numerics.«th») ∧ ((Numerics.«th» < (1 : ℝ)) ∧ (((0 : ℝ) < Numerics.«cg») ∧ (∀ «i» : ℕ, «i» < (150 : ℕ) → (((0 : ℝ) < (Numerics.«dv» «i»)) ∧ ((0 : ℝ) < (Numerics.«wv» «i»)))))))) ∧
  (∀ «c» : ℕ, «c» < (5 : ℕ) → (Numerics.psd (30 : ℕ) … (the rest restates the numerics in Lean)
section
noncomputable section
namespace Z
open QM Finset Numerics
lemma fK : IsForm Trial K := (isL2Form_form₁ (by fun_prop)).toIsForm
lemma fI (w c) : IsForm Trial (I w c) := isForm_potential (wt_w w c)
def W (f g) := ∑ c∈range 5,I 1 c f g
lemma fW : IsForm Trial W := by
  unfold W;simp only [sum_range_succ,sum_range_zero,zero_add]
  --> ⊢ IsForm Trial fun f g => I 1 0 f g + I 1 1 f g + I 1 2 f g + I 1 3 f g + I 1 4 f g
  exact ((((fI 1 0).add (fI 1 1)).add (fI 1 2)).add (fI 1 3)).add (fI 1 4)
lemma Kself {f} (h : Trial f) : K f f=(∫ x,gradSq f x)/2+en*∫ x,f x^2 := by
  rw [K,form₁_self (by fun_prop) h,integral_const_mul]
lemma idx (he : 0<en) (c) : IndexLE Trial (fun f => tau*K f f-I 1 c f f) 30 := by
  have hk : 0<√(2*en) := by positivity
  have h2 : √(2*en)^2/2=en := by rw [Real.sq_sqrt (by positivity)];/-> ⊢ 2 * en / 2 = en -/ ring
  unfold tau
  --> ⊢ IndexLE Trial (fun f => 1 / (√(2 * en) * 5) * K f f - I 1 c f f) 30
  generalize √(2*en)=k at *
  --> k : ℝ;  hk : 0 < k;  h2 : k ^ 2 / 2 = en
  --> ⊢ IndexLE Trial (fun f => 1 / (k * 5) * K f f - I 1 c f f) 30
  have : FewBelow Test (form₁ fun x => -(k*5)/‖x-nu c‖) (-en) 30 := by
    refine IndexLE.of_conditions (isL2Form_form₁ (wt_w 0 0)).test.toIsSubspace (hydrogenShells 4) (fun q f => ∫ x,sturmian k q (x-nu c)/‖x-nu c‖*f x) ?_ (by decide +kernel) ?_
    --> ⊢ ∀ a ∈ hydrogenShells 4, LinearOn Test fun f => ∫ (x : Space), sturmian k a (x - nu c) / ‖x - nu c‖ * f x
    · intro q hq
      --> q : ℕ × ℤ × ℕ;  hq : q ∈ hydrogenShells 4
      --> ⊢ LinearOn Test fun f => ∫ (x : Space), sturmian k q (x - nu c) / ‖x - nu c‖ * f x
      have := trial_sturmian hk hq
      --> this : Trial (sturmian k q)
      exact linearOn_overlap fun f hf => by fun_prop
    --> ⊢ ∀ (f : Space → ℝ), Test f → (∀ a ∈ hydrogenShells 4, ∫ (x : Space), sturmian k a (x - nu c) / ‖x - nu c‖ * f x = 0) → 0 ≤ form₁ (fun x => -(k * 5) / ‖x - nu c‖) f f - -en * ∫ (x : Space), f x ^ 2
    · intro f hf h
      --> f : Space → ℝ;  hf : Test f
      --> h : ∀ a ∈ hydrogenShells 4, ∫ (x : Space), sturmian k a (x - nu c) / ‖x - nu c‖ * f x = 0
      have := sturmian_shells hk (nu c) 4 hf
      --> this : (-(k ^ 2 / 2) * ∫ (x : Space), f x ^ 2) - ∑ q ∈ hydrogenShells 4, k * (↑4 - ↑q.1 - ↑q.2.2) * (∫ (x : Space), sturmian k q (x - nu c) / ‖x - nu c‖ * f x) ^ 2 ≤ form₁ (fun x => -(k * (↑4 + 1)) / ‖x - nu c‖) f f
      rw [sum_eq_zero (fun q hq => by rw [h q hq];simp),h2,show ((4:ℕ):ℝ)+1=5 by norm_num] at this
      --> this : (-en * ∫ (x : Space), f x ^ 2) - 0 ≤ form₁ (fun x => -(k * 5) / ‖x - nu c‖) f f
      linarith
  refine (fewBelow_trial (by fun_prop) this).mono fun f hf => ⟨hf,fun h => ?_⟩
  --> f : Space → ℝ;  hf : Trial f
  --> h : 0 ≤ form₁ (fun x => -(k * 5) / ‖x - nu c‖) f f - -en * ∫ (x : Space), f x ^ 2
  --> ⊢ 0 ≤ 1 / (k * 5) * K f f - I 1 c f f
  have e : ∫ x,-(k*5)/‖x-nu c‖*f x^2= -(k*5)*I 1 c f f := by
    rw [I,←integral_const_mul];congr 1;ext x;simp [wt];/-> x : Space  ⊢ -(k * 5) / ‖x - nu c‖ * f x ^ 2 = -(k * 5 * (‖x - nu c‖⁻¹ * (f x * f x))) -/ ring
  rw [form₁_self (by fun_prop) hf,e] at h
  --> h : 0 ≤ (∫ (x : Space), gradSq f x) / 2 + -(k * 5) * I 1 c f f - -en * ∫ (x : Space), f x ^ 2
  rw [Kself hf,sub_nonneg,one_div_mul_eq_div,le_div_iff₀ (by positivity)];/-> ⊢ I 1 c f f * (k * 5) ≤ (∫ (x : Space), gradSq f x) / 2 + en * ∫ (x : Space), f x ^ 2 -/ linarith
section
variable (H : A.Facts)
include H
lemma BK {c u v} (hu : Ok u 0 c) (hv : Ok v 1 c) : BB 0 c u 0 v 1=K (U v 0) (U u 0) := by
  rw [BB_eq H _ _ _ _ _ _ hu hv,K_U H c hv.1 (U_t H 0 hu.1)]
lemma er {c u v f} (hu : Ok u 0 c) (hv : Ok v 1 c) (hf : Trial f) (l t : ℝ) :
    2*t*(I 1 c (U u 0) f-l*K (U v 0) f)≤t^2*err c u v l+I 1 c f f := by
  rw [err,BB_eq H _ _ _ _ _ _ hu hu,BB_eq H _ _ _ _ _ _ hu hv,BB_eq H _ _ _ _ _ _ hv hv,←K_U H c hv.1 hf]
  --> ⊢ 2 * t * (I 1 c (U u 0) f - l * I 0 c f (U v 1)) ≤ t ^ 2 * (I 1 c (U u 0) (U u 0) - 2 * l * I 0 c (U u 0) (U v 1) + l ^ 2 * I 2 c (U v 1) (U v 1)) + I 1 c f f
  have h1 := U_t H 0 hu.1
  --> h1 : Trial (U u 0)
  have h2 := U_t H 1 hv.1
  --> h2 : Trial (U v 1)
  generalize U u 0=a at *
  --> a : Space → ℝ;  h1 : Trial a
  --> ⊢ 2 * t * (I 1 c a f - l * I 0 c f (U v 1)) ≤ t ^ 2 * (I 1 c a a - 2 * l * I 0 c a (U v 1) + l ^ 2 * I 2 c (U v 1) (U v 1)) + I 1 c f f
  generalize U v 1=b at *
  --> b : Space → ℝ;  h2 : Trial b
  --> ⊢ 2 * t * (I 1 c a f - l * I 0 c f b) ≤ t ^ 2 * (I 1 c a a - 2 * l * I 0 c a b + l ^ 2 * I 2 c b b) + I 1 c f f
  simp (disch := fun_prop) only [I,←integral_const_mul,←integral_sub,←integral_add]
  --> ⊢ ∫ (a_1 : Space), 2 * t * (wt 1 c a_1 * (a a_1 * f a_1) - l * (wt 0 c a_1 * (f a_1 * b a_1))) ≤ ∫ (a_1 : Space), t ^ 2 * (wt 1 c a_1 * (a a_1 * a a_1) - 2 * l * (wt 0 c a_1 * (a a_1 * b a_1)) + l ^ 2 * (wt 2 c a_1 * (b a_1 * b a_1))) + wt 1 c a_1 * (f a_1 * f a_1)
  refine integral_mono_ae (by fun_prop) (by fun_prop) ?_
  --> ⊢ (fun a_1 => …) ≤ᵐ[volume] fun a_1 => …
  filter_upwards [volume.ae_ne (nu c)] with x hx
  --> x : Space;  hx : x ≠ nu c
  --> ⊢ 2 * t * (wt 1 c x * (a x * f x) - l * (wt 0 c x * (f x * b x))) ≤ t ^ 2 * (wt 1 c x * (a x * a x) - 2 * l * (wt 0 c x * (a x * b x)) + l ^ 2 * (wt 2 c x * (b x * b x))) + wt 1 c x * (f x * f x)
  have : 0<‖x-nu c‖ := norm_pos_iff.2 (sub_ne_zero.2 hx)
  norm_num [wt];field_simp
  --> ⊢ 2 * t * f x * (a x - ‖x - nu c‖ * l * b x) ≤ t ^ 2 * (a x * (a x - 2 * ‖x - nu c‖ * l * b x) + ‖x - nu c‖ ^ 2 * l ^ 2 * b x ^ 2) + f x ^ 2
  nlinarith [sq_nonneg (t*(a x-l*‖x-nu c‖*b x)-f x)]
lemma GG_eq {i j} (hi : i<150) (hj : j<150) : GG i j=K (U (6+i) 0) (U (6+j) 0) := by
  unfold GG G0;split_ifs
  --> h✝ : j ≤ i  ⊢ BB 0 0 (6 + j) 0 (6 + i) 1 = K (U (6 + i) 0) (U (6 + j) 0)
  · exact BK H (by unfold Ok;omega) (by unfold Ok;/-> ⊢ 6 + i < 156 ∧ 1 < 2 ∧ 0 < 5 ∧ (5 < 6 + i ∨ 1 = 0 ∧ 6 + i = 5 ∨ 1 = 1 ∧ 6 + i = 0) -/ omega)
  --> h✝¹ : ¬j ≤ i;  h✝ : i ≤ j  ⊢ BB 0 0 (6 + i) 0 (6 + j) 1 = K (U (6 + i) 0) (U (6 + j) 0)
  · rw [BK H (by unfold Ok;omega) (by unfold Ok;omega)];/-> ⊢ K (U (6 + j) 0) (U (6 + i) 0) = K (U (6 + i) 0) (U (6 + j) 0) -/ exact form₁_comm
  --> h✝¹ : ¬j ≤ i;  h✝ : ¬i ≤ j  ⊢ 0 = K (U (6 + i) 0) (U (6 + j) 0)
  · omega
variable (J : C.Facts)
include J
lemma one {c f} (hc : c<5) (hf : Trial f) : 0.998*I 1 c f f≤tau*K f f+∑ i∈range 30,wv (30*c+i)*K (U (6+(30*c+i)) 0) f^2 := by
  obtain ⟨⟨he,-,-,-,hd⟩,hp,hs,-⟩ := J
  --> he : 0 < en;  hd : ∀ i < 150, 0 < dv i ∧ 0 < wv i
  --> hp : ∀ c < 5, psd 30 fun i j => BB 1 c (6 + (30 * c + i)) 0 (6 + (30 * c + j)) 0 - tau * GG (30 * c + i) (30 * c + j) - if i = j then dv (30 * c + i) else 0
  --> hs : ∀ c < 5, ∑ i ∈ range 30, 501 * err c (6 + (30 * c + i)) (6 + (30 * c + i)) (lam (30 * c + i)) / dv (30 * c + i) ≤ 2e-3
  have a := ((fK.mul tau).sub (fI 1 c)).finite_rank_le (u:=fun i => U (6+(30*c+i)) 0) (d:=fun i => dv (30*c+i)) (idx he c)
    (fun i hi => U_t H 0 (by omega)) (fun i hi => (hd _ (by omega)).1) (psd_congr (hp c hc) fun i hi j hj => by
      --> i : ℕ;  hi : i < 30;  j : ℕ;  hj : j < 30
      --> ⊢ (BB 1 c (6 + (30 * c + i)) 0 (6 + (30 * c + j)) 0 - tau * GG (30 * c + i) (30 * c + j) - if i = j then dv (30 * c + i) else 0) = -(tau * K (U (6 + (30 * c + i)) 0) (U (6 + (30 * c + j)) 0) - I 1 c (U (6 + (30 * c + i)) 0) (U (6 + (30 * c + j)) 0)) - if i = j then dv (30 * c + i) else 0
      rw [BB_eq H _ _ _ _ _ _ (by unfold Ok;omega) (by unfold Ok;omega),GG_eq H (by omega) (by omega)];ring) f hf
  --> a : 0 ≤ tau * K f f - I 1 c f f + ∑ i ∈ range 30, (tau * K (U (6 + (30 * c + i)) 0) f - I 1 c (U (6 + (30 * c + i)) 0) f) ^ 2 / dv (30 * c + i)
  have p : 0≤I 1 c f f := integral_nonneg fun x => mul_nonneg (by simp [wt]) (mul_self_nonneg _)
  have b := mul_le_mul_of_nonneg_right (hs c hc) p
  --> b : (∑ i ∈ range 30, 501 * err c (6 + (30 * c + i)) (6 + (30 * c + i)) (lam (30 * c + i)) / dv (30 * c + i)) * I 1 c f f ≤ 2e-3 * I 1 c f f
  have : ∑ i∈range 30,(tau*K (U (6+(30*c+i)) 0) f-I 1 c (U (6+(30*c+i)) 0) f)^2/dv (30*c+i)≤∑ i∈range 30,(wv (30*c+i)*K (U (6+(30*c+i)) 0) f^2+501*err c (6+(30*c+i)) (6+(30*c+i)) (lam (30*c+i))/dv (30*c+i)*I 1 c f f) := by
    refine sum_le_sum fun i hi => ?_
    --> i : ℕ;  hi : i ∈ range 30
    --> ⊢ (tau * K (U (6 + (30 * c + i)) 0) f - I 1 c (U (6 + (30 * c + i)) 0) f) ^ 2 / dv (30 * c + i) ≤ wv (30 * c + i) * K (U (6 + (30 * c + i)) 0) f ^ 2 + 501 * err c (6 + (30 * c + i)) (6 + (30 * c + i)) (lam (30 * c + i)) / dv (30 * c + i) * I 1 c f f
    have hj : 30*c+i<150 := by have := mem_range.1 hi;/-> this : i < 30 -/ omega
    generalize 30*c+i=j at hj
    --> j : ℕ;  hj : j < 150
    --> ⊢ (tau * K (U (6 + j) 0) f - I 1 c (U (6 + j) 0) f) ^ 2 / dv j ≤ wv j * K (U (6 + j) 0) f ^ 2 + 501 * err c (6 + j) (6 + j) (lam j) / dv j * I 1 c f f
    have d := (hd j hj).1
    --> d : 0 < dv j
    have e := er H (c:=c) (u:=6+j) (v:=6+j) (by unfold Ok;omega) (by unfold Ok;omega) hf (lam j)
    --> e : ∀ (t : ℝ), 2 * t * (I 1 c (U (6 + j) 0) f - lam j * K (U (6 + j) 0) f) ≤ t ^ 2 * err c (6 + j) (6 + j) (lam j) + I 1 c f f
    generalize K (U (6+j) 0) f=k at e ⊢
    --> k : ℝ
    --> e : ∀ (t : ℝ), 2 * t * (I 1 c (U (6 + j) 0) f - lam j * k) ≤ t ^ 2 * err c (6 + j) (6 + j) (lam j) + I 1 c f f
    --> ⊢ (tau * k - I 1 c (U (6 + j) 0) f) ^ 2 / dv j ≤ wv j * k ^ 2 + …
    generalize I 1 c (U (6+j) 0) f=w at e ⊢
    --> w : ℝ;  e : ∀ (t : ℝ), 2 * t * (w - lam j * k) ≤ t ^ 2 * err c (6 + j) (6 + j) (lam j) + I 1 c f f
    --> ⊢ (tau * k - w) ^ 2 / dv j ≤ wv j * k ^ 2 + 501 * err c (6 + j) (6 + j) (lam j) / dv j * I 1 c f f
    generalize err c (6+j) (6+j) (lam j)=E at e ⊢
    --> E : ℝ;  e : ∀ (t : ℝ), 2 * t * (w - lam j * k) ≤ t ^ 2 * E + I 1 c f f
    --> ⊢ (tau * k - w) ^ 2 / dv j ≤ wv j * k ^ 2 + 501 * E / dv j * I 1 c f f
    have q := discrim_le_zero (a:=E) (b:= -2*(w-lam j*k)) (c:=I 1 c f f) fun t => by linarith [e t]
    --> q : discrim E (-2 * (w - lam j * k)) (I 1 c f f) ≤ 0
    unfold discrim at q
    --> q : (-2 * (w - lam j * k)) ^ 2 - 4 * E * I 1 c f f ≤ 0
    rw [wv,div_mul_eq_mul_div,div_mul_eq_mul_div,←add_div,div_le_div_iff_of_pos_right d]
    --> ⊢ (tau * k - w) ^ 2 ≤ 1.002 * (lam j - tau) ^ 2 * k ^ 2 + 501 * E * I 1 c f f
    linarith [sq_nonneg ((lam j-tau)*k-500*(w-lam j*k))]
  rw [sum_add_distrib,←sum_mul] at this
  --> this : … ≤ ∑ x ∈ range 30, wv (30 * c + x) * K (U (6 + (30 * c + x)) 0) f ^ 2 + (∑ i ∈ range 30, …) * I 1 c f f
  linarith
lemma gap : IndexLE Trial (fun f => th*K f f-W f f) 1 := by
  have ⟨⟨he,_,_,hc,hd⟩,_,_,hp,_⟩ := J
  --> he : 0 < en;  left✝³ : 0 < th;  left✝² : th < 1;  hc : 0 < cg;  hd : ∀ i < 150, 0 < dv i ∧ 0 < wv i
  --> left✝¹ : ∀ c < 5, psd 30 fun i j => BB 1 c (6 + (30 * c + i)) 0 (6 + (30 * c + j)) 0 - tau * GG (30 * c + i) (30 * c + j) - if i = j then dv (30 * c + i) else 0
  --> left✝ : ∀ c < 5, ∑ i ∈ range 30, 501 * err c (6 + (30 * c + i)) (6 + (30 * c + i)) (lam (30 * c + i)) / dv (30 * c + i) ≤ 2e-3
  --> hp : psd 150 fun i j => (if i = j then cg / wv i else 0) - GG i j + zv i * zv j
  --> right✝ : (epv * (th / (1 - th)) ≤ ppv - wwv ∧ th * ppv < wwv) ∧ True
  have T (i) (hi : i<150) : Trial (U (6+i) 0) := U_t H 0 (by omega)
  refine IndexLE.of_conditions isSubspace_trial {0} (fun (_:ℕ) f => ∑ i∈range 150,zv i*(wv i/cg*K (U (6+i) 0) f)) ?_ (by simp) ?_
  --> ⊢ ∀ a ∈ {0}, LinearOn Trial fun f => ∑ i ∈ range 150, zv i * (wv i / cg * K (U (6 + i) 0) f)
  · intro _ _ t f g hf hg
    --> a✝¹ : ℕ;  a✝ : a✝¹ ∈ {0};  t : ℝ;  f g : Space → ℝ;  hf : Trial f;  hg : Trial g
    --> ⊢ (fun f => …) (t • f + g) = t * (fun f => ∑ i ∈ range 150, zv i * (wv i / cg * K (U (6 + i) 0) f)) f + (fun f => ∑ i ∈ range 150, zv i * (wv i / cg * K (U (6 + i) 0) f)) g
    simp only [mul_sum,←sum_add_distrib]
    --> ⊢ ∑ i ∈ range 150, zv i * (wv i / cg * K (U (6 + i) 0) (t • f + g)) = ∑ x ∈ range 150, (t * (zv x * (wv x / cg * K (U (6 + x) 0) f)) + zv x * (wv x / cg * K (U (6 + x) 0) g))
    refine sum_congr rfl fun i hi => ?_
    --> i : ℕ;  hi : i ∈ range 150
    --> ⊢ … = t * (zv i * (wv i / cg * K (U (6 + i) 0) f)) + zv i * (wv i / cg * K (U (6 + i) 0) g)
    rw [fK.linear _ (T i (mem_range.1 hi)) t f g hf hg];/-> ⊢ zv i * (wv i / cg * (t * K (U (6 + i) 0) f + K (U (6 + i) 0) g)) = … -/ ring
  --> ⊢ ∀ (f : Space → ℝ), Trial f → (∀ a ∈ {0}, ∑ i ∈ range 150, zv i * (wv i / cg * K (U (6 + i) 0) f) = 0) → 0 ≤ th * K f f - W f f
  intro f hf z
  --> f : Space → ℝ;  hf : Trial f
  --> z : ∀ a ∈ {0}, ∑ i ∈ range 150, zv i * (wv i / cg * K (U (6 + i) 0) f) = 0
  have z := z 0 (by simp)
  --> z : ∑ i ∈ range 150, zv i * (wv i / cg * K (U (6 + i) 0) f) = 0
  let x (i) := wv i/cg*K (U (6+i) 0) f
  have a := fK.projection (fun f hf => by
    --> hf✝ : Trial f✝;  z✝ : ∀ a ∈ {0}, ∑ i ∈ range 150, zv i * (wv i / cg * K (U (6 + i) 0) f✝) = 0
    --> z : ∑ i ∈ range 150, zv i * (wv i / cg * K (U (6 + i) 0) f✝) = 0  ⊢ 0 ≤ K f f
    rw [Kself hf];unfold gradSq;positivity) T hf x
  --> a : 2 * ∑ i ∈ range 150, x i * K (U (6 + i) 0) f - quad 150 (fun i j => K (U (6 + i) 0) (U (6 + j) 0)) x ≤ K f f
  have b : 0≤quad 150 (fun i j => (if i=j then cg/wv i else 0)-K (U (6+i) 0) (U (6+j) 0)+zv i*zv j) x :=
    psd_congr hp (fun i hi j hj => by rw [GG_eq H hi hj]) x
  have z2 : quad 150 (fun i j => zv i*zv j) x=0 := by
    simp only [quad,mul_assoc,←mul_sum];/-> ⊢ ∑ x_1 ∈ range 150, x x_1 * (zv x_1 * ∑ i ∈ range 150, zv i * x i) = 0 -/ simp only [x,z,mul_zero,sum_const_zero]
  have d : quad 150 (fun i j => if i=j then cg/wv i else 0) x=∑ i∈range 150,x i*K (U (6+i) 0) f := by
    rw [quad_diagonal];refine sum_congr rfl fun i hi => ?_
    --> i : ℕ;  hi : i ∈ range 150  ⊢ cg / wv i * x i ^ 2 = x i * K (U (6 + i) 0) f
    have := (hd i (mem_range.1 hi)).2
    --> this : 0 < wv i
    simp only [x];/-> ⊢ cg / wv i * (wv i / cg * K (U (6 + i) 0) f) ^ 2 = wv i / cg * K (U (6 + i) 0) f * K (U (6 + i) 0) f -/ field_simp
  rw [quad_add,quad_sub,z2,d] at b
  --> b : 0 ≤ ∑ i ∈ range 150, x i * K (U (6 + i) 0) f - quad 150 (fun i j => K (U (6 + i) 0) (U (6 + j) 0)) x + 0
  have e : ∑ i∈range 150,x i*K (U (6+i) 0) f=(∑ c∈range 5,∑ i∈range 30,wv (30*c+i)*K (U (6+(30*c+i)) 0) f^2)/cg := by
    rw [←sum_range_div_mod,sum_div];refine sum_congr rfl fun i _ => ?_
    --> i : ℕ;  x✝ : i ∈ range (5 * 30)
    --> ⊢ x i * K (U (6 + i) 0) f = wv (30 * (i / 30) + i % 30) * K (U (6 + (30 * (i / 30) + i % 30)) 0) f ^ 2 / cg
    simp only [Nat.div_add_mod,x];/-> ⊢ wv i / cg * K (U (6 + i) 0) f * K (U (6 + i) 0) f = wv i * K (U (6 + i) 0) f ^ 2 / cg -/ ring
  have g : ∑ i∈range 150,x i*K (U (6+i) 0) f≤K f f := by linarith
  rw [e,div_le_iff₀ hc,cg] at g
  --> g : ∑ c ∈ range 5, ∑ i ∈ range 30, wv (30 * c + i) * K (U (6 + (30 * c + i)) 0) f ^ 2 ≤ K f f * (0.998 * th - 5 * tau)
  have s := sum_le_sum fun c (h : c∈range 5) => one H J (mem_range.1 h) hf
  --> s : ∑ i ∈ range 5, 0.998 * I 1 i f f ≤ ∑ i ∈ range 5, (tau * K f f + ∑ i_1 ∈ range 30, wv (30 * i + i_1) * K (U (6 + (30 * i + i_1)) 0) f ^ 2)
  rw [sum_add_distrib,←mul_sum,sum_const,card_range,nsmul_eq_mul] at s
  --> s : 0.998 * ∑ i ∈ range 5, I 1 i f f ≤ ↑5 * (tau * K f f) + ∑ x ∈ range 5, ∑ i ∈ range 30, wv (30 * x + i) * K (U (6 + (30 * x + i)) 0) f ^ 2
  unfold W;push_cast at s;/-> s : 0.998 * ∑ i ∈ range 5, I 1 i f f ≤ 5 * (tau * K f f) + …  ⊢ 0 ≤ th * K f f - ∑ c ∈ range 5, I 1 c f f -/ linarith
lemma vals : ppv=K (U 5 0) (U 5 0) ∧ wwv=W (U 5 0) (U 5 0) ∧ ∀ g,Trial g → K (U 5 0) g=∑ a∈range 5,K (U a 0) g := by
  have e (g) (hg : Trial g) : K (U 5 0) g=∑ a∈range 5,K (U a 0) g := by
    have := form₁_sum (V:=fun _ => en) (u:=fun a => U a 0) (by fun_prop) (range 5) (fun _ => 1) (fun a h => U_t H 0 (by have := mem_range.1 h;omega)) hg
    --> this : form₁ (fun x => en) (fun x => ∑ i ∈ range 5, 1 * U i 0 x) g = ∑ i ∈ range 5, 1 * form₁ (fun x => en) (U i 0) g
    rw [U5,sum_fn];/-> ⊢ K (fun a => ∑ c ∈ range 5, U c 0 a) g = ∑ a ∈ range 5, K (U a 0) g -/ simpa only [one_mul,K] using this
  refine ⟨?_,?_,e⟩
  --> ⊢ ppv = K (U 5 0) (U 5 0)
  · rw [e _ (U_t H 0 (by omega))]
    --> ⊢ ppv = ∑ a ∈ range 5, K (U a 0) (U 5 0)
    simp (disch := (unfold Ok;decide)) only [ppv,BK H,sum_range_succ,sum_range_zero,zero_add]
  --> ⊢ wwv = W (U 5 0) (U 5 0)
  · simp (disch := (unfold Ok;decide)) only [wwv,W,BB_eq H,sum_range_succ,sum_range_zero]
lemma low {f} (hf : Trial f) : W f f≤K f f := by
  have ⟨⟨_,t0,t1,_⟩,_,_,_,⟨h1,h2⟩,_⟩ := J
  --> left✝³ : 0 < en;  t0 : 0 < th;  t1 : th < 1;  right✝¹ : 0 < cg ∧ ∀ i < 150, 0 < dv i ∧ 0 < wv i
  --> left✝² : ∀ c < 5, psd 30 fun i j => BB 1 c (6 + (30 * c + i)) 0 (6 + (30 * c + j)) 0 - tau * GG (30 * c + i) (30 * c + j) - if i = j then dv (30 * c + i) else 0
  --> left✝¹ : ∀ c < 5, ∑ i ∈ range 30, 501 * err c (6 + (30 * c + i)) (6 + (30 * c + i)) (lam (30 * c + i)) / dv (30 * c + i) ≤ 2e-3
  --> left✝ : psd 150 fun i j => (if i = j then cg / wv i else 0) - GG i j + zv i * zv j
  --> h1 : epv * (th / (1 - th)) ≤ ppv - wwv;  h2 : th * ppv < wwv;  right✝ : True
  obtain ⟨v1,v2,v3⟩ := vals H J
  --> v1 : ppv = K (U 5 0) (U 5 0);  v2 : wwv = W (U 5 0) (U 5 0)
  --> v3 : ∀ (g : Space → ℝ), Trial g → K (U 5 0) g = ∑ a ∈ range 5, K (U a 0) g
  have T : Trial (U 5 0) := U_t H 0 (by omega)
  have E (g) (hg : Trial g) (t : ℝ) : 2*t*(W (U 5 0) g-K (U 5 0) g)≤t^2*epv+W g g := by
    have s := sum_le_sum fun c (h : c∈range 5) => er H (c:=c) (u:=5) (v:=c) (by rw [mem_range] at h;unfold Ok;omega) (by rw [mem_range] at h;unfold Ok;omega) hg 1 t
    --> s : ∑ i ∈ range 5, 2 * t * (I 1 i (U 5 0) g - 1 * K (U i 0) g) ≤ ∑ i ∈ range 5, (t ^ 2 * err i 5 i 1 + I 1 i g g)
    simp only [v3 g hg,W,epv,ppv,wwv,err,sum_range_succ,sum_range_zero] at s ⊢
    linarith
  rw [v1,v2] at h1 h2
  --> h1 : epv * (th / (1 - th)) ≤ K (U 5 0) (U 5 0) - W (U 5 0) (U 5 0)
  --> h2 : th * K (U 5 0) (U 5 0) < W (U 5 0) (U 5 0)
  clear v1 v2 v3
  generalize U 5 0=u at *
  --> u : Space → ℝ;  h1 : epv * (th / (1 - th)) ≤ K u u - W u u;  h2 : th * K u u < W u u;  T : Trial u
  --> E : ∀ (g : Space → ℝ), Trial g → ∀ (t : ℝ), 2 * t * (W u g - K u g) ≤ t ^ 2 * epv + W g g
  have n : th*K u u-W u u<0 := by linarith
  obtain ⟨t,g,hg,rfl,o⟩ : ∃ (t:ℝ) (g:Space → ℝ),Trial g ∧ f=t•u+g ∧ th*K u g-W u g=0 := by
    let t := (th*K u f-W u f)/(th*K u u-W u u)
    refine ⟨t,(-t)•u+f,fK.closed _ _ _ T hf,by simp,?_⟩
    --> ⊢ th * K u (-t • u + f) - W u (-t • u + f) = 0
    rw [fK.linear u T _ _ _ T hf,fW.linear u T _ _ _ T hf]
    --> ⊢ th * (-t * K u u + K u f) - (-t * W u u + W u f) = 0
    have : t*(th*K u u-W u u)=_ := div_mul_cancel₀ _ n.ne
    --> this : t * (th * K u u - W u u) = th * K u f - W u f
    linarith
  --> ⊢ W (t • u + g) (t • u + g) ≤ K (t • u + g) (t • u + g)
  have q := ((fK.mul th).sub fW).le_sq (gap H J) T n hg
  --> q : (th * K u u - W u u) * (th * K g g - W g g) ≤ (th * K u g - W u g) ^ 2
  simp only [o] at q
  --> q : (th * K u u - W u u) * (th * K g g - W g g) ≤ 0 ^ 2
  have q : 0≤th*K g g-W g g := by by_contra! h;/-> h : th * K g g - W g g < 0  ⊢ False -/ linarith [mul_pos_of_neg_of_neg n h]
  have X {Q} (F : IsForm Trial Q) : Q (t•u+g) (t•u+g)=t^2*Q u u+2*t*Q u g+Q g g := by
    rw [F.linear _ hf _ _ _ T hg,F.symm _ u hf T,F.symm _ g hf hg,F.linear _ T _ _ _ T hg,F.linear _ hg _ _ _ T hg,F.symm g u hg T];/-> ⊢ t * (t * Q u u + Q u g) + (t * Q u g + Q g g) = t ^ 2 * Q u u + 2 * t * Q u g + Q g g -/ ring
  rw [X fK,X fW]
  --> ⊢ t ^ 2 * W u u + 2 * t * W u g + W g g ≤ t ^ 2 * K u u + 2 * t * K u g + K g g
  have d : 0<1-th := by linarith
  have r0 := div_pos t0 d
  --> r0 : 0 < th / (1 - th)
  have r1 := div_mul_cancel₀ th d.ne'
  --> r1 : th / (1 - th) * (1 - th) = th
  generalize th/(1-th)=r at *
  --> r : ℝ;  h1 : epv * r ≤ K u u - W u u;  r0 : 0 < r;  r1 : r * (1 - th) = th
  apply le_of_mul_le_mul_left _ r0
  --> ⊢ r * (t ^ 2 * W u u + 2 * t * W u g + W g g) ≤ r * (t ^ 2 * K u u + 2 * t * K u g + K g g)
  linarith [E g hg (t*r),mul_le_mul_of_nonneg_left h1 (show 0≤r*t^2 by positivity),mul_nonneg r0.le q,congrArg (·*K g g) r1]
end
lemma ener {f} (hf : Trial f) : (molecule 1 1 nuclei).energy (fun x => f (x 0))=K f f-W f f+(rep-en)*∫ x,f x^2 := by
  have n : nuclei=nucleiOf 5 (fun _ => 1) XX := rfl
  --> n : nuclei = nucleiOf 5 (fun x => 1) XX
  have r : nuclearRepulsion nuclei=rep := by rw [n,nuclearRepulsion_nucleiOf];/-> ⊢ ∑ a ∈ range 5, ∑ b ∈ range a, 1 * 1 / √(∑ k ∈ range 3, (XX a k - XX b k) ^ 2) = rep -/ simp only [rep,mul_one]
  trans ∫ x,(gradSq f x/2-∑ c∈range 5,wt 1 c x*(f x*f x)+rep*f x^2)
  --> ⊢ … = ∫ (x : Space), gradSq f x / 2 - ∑ c ∈ range 5, wt 1 c x * (f x * f x) + rep * f x ^ 2
  · rw [←(volume_preserving_funUnique (Fin 1) Space).integral_comp']
    --> ⊢ … = ∫ (x : Fin 1 → Space), gradSq f ((MeasurableEquiv.funUnique (Fin 1) Space) x) / 2 - ∑ c ∈ range 5, wt 1 c ((MeasurableEquiv.funUnique (Fin 1) Space) x) * (f ((MeasurableEquiv.funUnique (Fin 1) Space) x) * f ((MeasurableEquiv.funUnique (Fin 1) Space) x)) + rep * f ((MeasurableEquiv.funUnique (Fin 1) Space) x) ^ 2
    apply integral_congr_ae
    --> ⊢ (fun a => kinetic (molecule 1 1 nuclei).mass (fun x => f (x 0)) a + (molecule 1 1 nuclei).potential a * (fun x => f (x 0)) a ^ 2) =ᵐ[volume] fun a => gradSq f (… a) / 2 - ∑ c ∈ range 5, wt 1 c (… a) * (f (… a) * f (… a)) + rep * f (… a) ^ 2
    filter_upwards [ae_particle hf.ae_differentiableAt (0:Fin 1)] with x hx
    --> x : Fin 1 → Space;  hx : DifferentiableAt ℝ f (x 0)
    --> ⊢ kinetic (molecule 1 1 nuclei).mass (fun x => f (x 0)) x + (molecule 1 1 nuclei).potential x * f (x 0) ^ 2 = gradSq f (… x) / 2 - ∑ c ∈ range 5, wt 1 c (… x) * (f (… x) * f (… x)) + rep * f (… x) ^ 2
    simp only [kinetic_eq,molecule,r,gradSqOf,pd_particle _ 0 _ hx,coulomb]
    --> ⊢ ∑ x_1, (∑ x_2, (if 0 = x_1 then pd (unit x_2) f (x 0) else 0) ^ 2) / (2 * 1) + (∑ i, (∑ j < i, 1 / ‖x i - x j‖ - (List.map (fun n => n.1 / ‖x i - n.2‖) nuclei).sum) + rep) * f (x 0) ^ 2 = …
    simp only [n,sum_nucleiOf]
    --> ⊢ … + (∑ x_1, (∑ j < x_1, 1 / ‖x x_1 - x j‖ - ∑ x_2 ∈ range 5, 1 / ‖x x_1 - !₂[XX x_2 0, XX x_2 1, XX x_2 2]‖) + rep) * f (x 0) ^ 2 = …
    simp [gradSq,wt,nu,show Iio (0:Fin 1)=∅ by decide,←sum_mul];/-> ⊢ (∑ x_1, pd (unit x_1) f (x 0) ^ 2) / 2 + (-∑ x_1 ∈ range 5, ‖x 0 - !₂[XX x_1 0, XX x_1 1, XX x_1 2]‖⁻¹ + rep) * f (x 0) ^ 2 = (∑ x_1, pd (unit x_1) f (x 0) ^ 2) / 2 - (∑ i ∈ range 5, ‖x 0 - !₂[XX i 0, XX i 1, XX i 2]‖⁻¹) * (f (x 0) * f (x 0)) + rep * f (x 0) ^ 2 -/ ring
  --> ⊢ ∫ (x : Space), gradSq f x / 2 - ∑ c ∈ range 5, wt 1 c x * (f x * f x) + rep * f x ^ 2 = …
  rw [Kself hf]
  --> ⊢ … = ((∫ (x : Space), gradSq f x) / 2 + en * ∫ (x : Space), f x ^ 2) - W f f + (rep - en) * ∫ (x : Space), f x ^ 2
  have : Integrable (gradSq f) := by unfold gradSq;/-> ⊢ Integrable (fun x => ∑ k, pd (unit k) f x ^ 2) volume -/ fun_prop
  simp (disch := first | fun_prop | (intros;fun_prop)) only [integral_add,integral_sub,integral_finsetSum,integral_div,integral_const_mul,W,I]
  --> ⊢ ((∫ (a : Space), gradSq f a) / 2 - ∑ i ∈ range 5, ∫ (a : Space), wt 1 i a * (f a * f a)) + rep * ∫ (a : Space), f a ^ 2 = (((∫ (a : Space), gradSq f a) / 2 + en * ∫ (a : Space), f a ^ 2) - ∑ c ∈ range 5, ∫ (x : Space), wt 1 c x * (f x * f x)) + (rep - en) * ∫ (a : Space), f a ^ 2
  ring
lemma fin (H : A.Facts) (J : C.Facts) {a b : ℝ} (ha : a≤rep-en) (hb : ppv-wwv+(rep-en)*nnv<b*nnv) : Claim a ∧ ¬Claim b := by
  have R := regular_molecule 1 1 nuclei
  --> R : Regular (molecule 1 1 nuclei)
  have N (f : Space → ℝ) : ∫ x : Config 1,f (x 0)^2=∫ x,f x^2 := (volume_preserving_funUnique (Fin 1) Space).integral_comp' (fun x => f x^2)
  constructor
  --> ⊢ Claim a
  · refine R.le_groundEnergy_iff.2 fun p hp _ => ?_
    --> p : (Fin 1 → Space) → ℝ;  hp : Test p;  x✝ : (molecule 1 1 nuclei).Allowed p
    --> ⊢ a * ∫ (x : Fin 1 → Space), p x ^ 2 ≤ (molecule 1 1 nuclei).energy p
    obtain ⟨f,hf,rfl⟩ : ∃ f : Space → ℝ,Trial f ∧ p=fun x => f (x 0) := by
      let e := (ContinuousLinearEquiv.funUnique (Fin 1) ℝ Space).symm
      exact ⟨p∘e,Test.trial ⟨hp.smooth.comp e.contDiff,hp.compact.comp_homeomorph e.toHomeomorph⟩,funext fun x => congrArg p (e.apply_symm_apply x).symm⟩
    --> ⊢ a * ∫ (x : Fin 1 → Space), (fun x => f (x 0)) x ^ 2 ≤ (molecule 1 1 nuclei).energy fun x => f (x 0)
    rw [ener hf,N]
    --> ⊢ a * ∫ (x : Space), f x ^ 2 ≤ K f f - W f f + (rep - en) * ∫ (x : Space), f x ^ 2
    linarith [low H J hf,mul_le_mul_of_nonneg_right ha (show 0≤∫ x,f x^2 by positivity)]
  --> ⊢ ¬Claim b
  have T : Trial (U 5 0) := U_t H 0 (by omega)
  have T1 : Trial fun x : Config 1 => U 5 0 (x 0) := by simpa using Trial.prod (u:=fun _:Fin 1 => U 5 0) fun _ => T
  refine not_le.2 (R.groundEnergy_lt ((smoothable_pauli 1).admits T1 fun i j h => (h (Subsingleton.elim _ _)).elim) ?_)
  --> ⊢ ((molecule 1 1 nuclei).energy fun x => U 5 0 (x 0)) < b * ∫ (x : Config 1), U 5 0 (x 0) ^ 2
  obtain ⟨v1,v2,-⟩ := vals H J
  --> v1 : ppv = K (U 5 0) (U 5 0);  v2 : wwv = W (U 5 0) (U 5 0)
  have : nnv=∫ x,U 5 0 x^2 := by
    rw [nnv,BB_eq H _ _ _ _ _ _ (by simp [Ok]) (by simp [Ok])];/-> ⊢ I 0 0 (U 5 0) (U 5 0) = ∫ (x : Space), U 5 0 x ^ 2 -/ simp [I,wt,sq]
  rwa [ener T,N,←v1,←v2,←this]
end Z
end
end

-- Module Main
def Main.Facts : Prop :=
  (((1.378956995747724777608 : ℝ) ≤ (Numerics.«rep» - Numerics.«en»)) ∧ (((Numerics.«ppv» - Numerics.«wwv») + ((Numerics.«rep» - Numerics.«en») * Numerics.«nnv»)) < ((1.378956995747724807248 : ℝ) * Numerics.«nnv»))) ∧
  True
theorem Facts.A (h : _root_.Facts) : A.Facts :=
  ⟨h.1, h.2.1, h.2.2.1, trivial⟩
theorem Facts.C (h : _root_.Facts) : C.Facts :=
  ⟨h.2.2.2.1, h.2.2.2.2.1, h.2.2.2.2.2.1, h.2.2.2.2.2.2.1, h.2.2.2.2.2.2.2.1, trivial⟩
theorem Facts.Main (h : _root_.Facts) : Main.Facts :=
  ⟨h.2.2.2.2.2.2.2.2.1, trivial⟩
section
theorem main : Facts → Claim (1.378956995747724777608) ∧ ¬Claim (1.378956995747724807248) :=
  fun h => Z.fin h.A h.C h.Main.1.1 h.Main.1.2
end
```
